# The shift of BeBH₂⁺ in a weak magnetic field: bounds proved in Lean

## Problem

I want rigorous lower and upper bounds on the change in the energy of the ion BeBH₂⁺ (SMILES [BeH][BH+]) when a magnetic field is switched on, in hartree. The field is uniform, along z, and of strength 0.017 in atomic units (one unit is 235,052 tesla). The change is the lowest energy with the field minus the lowest without it. In both, half of the spins point along z and half against it, so only the electrons' motion contributes. Otherwise the Hamiltonian is the nonrelativistic Coulomb one, with fixed point nuclei, and the energy includes their repulsion. The Lean file below gives their positions in bohr.

## Result

The exact value is between -0.894641 and 0.194297.

## The claim in Lean 4

```lean
import Mathlib

open MeasureTheory

abbrev Space := EuclideanSpace ℝ (Fin 3)

/-- `N` quantum particles: their masses, their potential energy, and a condition on their wave function. -/
structure Particles (N : ℕ) where
  mass : Fin N → ℝ
  potential : (Fin N → Space) → ℝ
  Allowed : ((Fin N → Space) → ℝ) → Prop

def Particles.IsState {N : ℕ} (S : Particles N) (ψ : (Fin N → Space) → ℝ) : Prop :=
  ContDiff ℝ (⊤ : ℕ∞) ψ ∧ HasCompactSupport ψ ∧ S.Allowed ψ ∧ ∫ x, ψ x ^ 2 = 1

noncomputable def kinetic {N : ℕ} (mass : Fin N → ℝ) (ψ : (Fin N → Space) → ℝ)
    (x : Fin N → Space) : ℝ :=
  ∑ i, ∑ k, fderiv ℝ ψ x (Pi.single i (EuclideanSpace.single k 1)) ^ 2 / (2 * mass i)

noncomputable def Particles.energy {N : ℕ} (S : Particles N) (ψ : (Fin N → Space) → ℝ) : ℝ :=
  ∫ x, (kinetic S.mass ψ x + S.potential x * ψ x ^ 2)

noncomputable def Particles.groundEnergy {N : ℕ} (S : Particles N) : ℝ :=
  sInf (S.energy '' {ψ | S.IsState ψ})

/-- The Pauli principle for electrons, of which the first `up` have spin up and the rest spin down. -/
def Pauli {N : ℕ} (up : ℕ) (ψ : (Fin N → Space) → ℝ) : Prop :=
  ∀ i j : Fin N, i ≠ j → (i.val < up ↔ j.val < up) → ∀ x, ψ (x ∘ Equiv.swap i j) = -ψ x

/-- The Coulomb energy of electrons at `x`, among nuclei given as (charge, position). -/
noncomputable def coulomb {N : ℕ} (nuclei : List (ℝ × Space)) (x : Fin N → Space) : ℝ :=
  ∑ i, ((∑ j ∈ Finset.Iio i, 1 / ‖x i - x j‖) - (nuclei.map fun n => n.1 / ‖x i - n.2‖).sum)

/-- The Coulomb repulsion of the nuclei, with each pair counted once. -/
noncomputable def nuclearRepulsion : List (ℝ × Space) → ℝ
  | [] => 0
  | n :: rest => (rest.map fun m => n.1 * m.1 / ‖n.2 - m.2‖).sum + nuclearRepulsion rest

/-- `N` electrons, `up` of them with spin up, among fixed nuclei. -/
noncomputable def molecule (N up : ℕ) (nuclei : List (ℝ × Space)) : Particles N where
  mass _ := 1
  potential x := coulomb nuclei x + nuclearRepulsion nuclei
  Allowed := Pauli up

/-- The same particles, with a further condition on their wave function. -/
def Particles.restrict {N : ℕ} (S : Particles N) (P : ((Fin N → Space) → ℝ) → Prop) : Particles N :=
  { S with Allowed := fun ψ => S.Allowed ψ ∧ P ψ }

/-- The same particles, with `V` added to their potential energy. -/
def Particles.perturb {N : ℕ} (S : Particles N) (V : (Fin N → Space) → ℝ) : Particles N :=
  { S with potential := fun x => S.potential x + V x }

/-- The energy levels, by the min-max principle. They are counted from 0, with multiplicity. -/
noncomputable def Particles.level {N : ℕ} (S : Particles N) (k : ℕ) : ℝ :=
  sInf {E | ∃ ψ : Fin (k + 1) → (Fin N → Space) → ℝ, ∀ c : Fin (k + 1) → ℝ, ∑ a, c a ^ 2 = 1 →
    S.IsState (∑ a, c a • ψ a) ∧ S.energy (∑ a, c a • ψ a) ≤ E}

noncomputable def mean {N : ℕ} (f ψ : (Fin N → Space) → ℝ) : ℝ :=
  ∫ x, f x * ψ x ^ 2

/-- The value of `A` in the ground state, or its least value if there are several: the lower limit of
`A ψ` as the energy of `ψ` tends to the lowest. -/
noncomputable def Particles.groundValue {N : ℕ} (S : Particles N) (A : ((Fin N → Space) → ℝ) → ℝ) : ℝ :=
  sSup {a | ∃ ε > 0, ∀ ψ, S.IsState ψ → S.energy ψ ≤ S.groundEnergy + ε → a ≤ A ψ}

/-- The lowest energy of particles of charge -1 in a magnetic field with vector potential `A`, without
their spins' energy. The wave function is complex. -/
noncomputable def Particles.magneticEnergy {N : ℕ} (S : Particles N) (A : Space → Space) : ℝ :=
  sInf {E | ∃ ψ : (Fin N → Space) → ℂ, ContDiff ℝ (⊤ : ℕ∞) ψ ∧ HasCompactSupport ψ ∧
    S.Allowed (fun x => (ψ x).re) ∧ S.Allowed (fun x => (ψ x).im) ∧ (∫ x, ‖ψ x‖ ^ 2) = 1 ∧
    E = ∫ x, ((∑ i, ∑ k, ‖fderiv ℝ ψ x (Pi.single i (EuclideanSpace.single k 1)) +
      Complex.I * (A (x i) k : ℝ) * ψ x‖ ^ 2 / (2 * S.mass i)) + S.potential x * ‖ψ x‖ ^ 2)}

/-- The lowest energy in a uniform field `B` along z, if `up` of the `N` electrons have spin along it. -/
noncomputable def energyInField (B : ℝ) (N up : ℕ) (nuclei : List (ℝ × Space)) : ℝ :=
  (molecule N up nuclei).magneticEnergy (fun r => !₂[-B * r 1 / 2, B * r 0 / 2, 0]) +
    B * ((up : ℝ) - (N : ℝ) / 2)

noncomputable def nuclei : List (ℝ × Space) :=
  [(4, !₂[-1.996, 0, 0]), (5, !₂[1.699, 0, 0]), (1, !₂[-4.46, 0, 0]),
   (1, !₂[3.947, 0, 0])]

noncomputable def quantity : ℝ :=
  energyInField 0.017 10 5 nuclei - (molecule 10 5 nuclei).groundEnergy

def Claim (bound : ℝ) : Prop :=
  bound ≤ quantity
```

No numerical facts are assumed, so `Facts` below is just `True`.

## Proof

Comments that start with `-->` or `/->` are Lean's own output: what is new in the first goal and its hypotheses before the next tactic, apart from very long entries. In them, … is a subterm that hasn't changed since that goal or hypothesis was last shown.

```lean
open Filter Topology
noncomputable section
abbrev X := Fin 10 → Space
instance haarX : (volume : Measure X).IsAddHaarMeasure := Measure.pi.isAddHaarMeasure _
def ee (i : Fin 10) (k : Fin 3) : X := Pi.single i (EuclideanSpace.single k 1)
abbrev Mo := molecule 10 5 nuclei
def AA (B : ℝ) (r : Space) : Space := !₂[-B * r 1 / 2, B * r 0 / 2, 0]
def kin (B : ℝ) (f : X → ℂ) (x : X) : ℝ := ∑ i, ∑ k, ‖fderiv ℝ f x (ee i k) + Complex.I * (AA B (x i) k : ℝ) * f x‖^2/2
def den (B : ℝ) (f : X → ℂ) (x : X) : ℝ := kin B f x + Mo.potential x * ‖f x‖^2
def Anti (f : X → ℂ) := ∀ i j : Fin 10, i ≠ j → (i.val < 5 ↔ j.val < 5) → ∀ x : X, f (x ∘ Equiv.swap i j) = -f x
abbrev Sm (f : X → ℂ) := ContDiff ℝ (⊤:ℕ∞) f
def Low (B E : ℝ) := ∀ f, Sm f → HasCompactSupport f → Anti f → E * ∫ x, ‖f x‖^2 ≤ ∫ x, den B f x
def rd (z w : ℂ) : ℝ := (z.re*w.re+z.im*w.im)^2/‖z‖^2
def rad (f : X → ℂ) (x : X) := ∑ i, ∑ k, rd (f x) (fderiv ℝ f x (ee i k))/2
lemma nsq (z : ℂ) : ‖z‖^2=z.re^2+z.im^2 := by rw [Complex.sq_norm, Complex.normSq_apply]; ring
@[fun_prop] lemma cA (B i k) : Continuous fun x : X => AA B (x i) k := by
  fin_cases k <;> simp [AA] <;> fun_prop
lemma li0 : LocallyIntegrable (fun x : Space => 1/‖x‖) := by
  apply locallyIntegrable_of_norm_le_rpow (C:=1) (α:=1)
  case h_decay => simp [Real.rpow_neg_one]
  all_goals try (simp; done)
  · exact Measurable.aestronglyMeasurable (by fun_prop)
lemma li1 (i) : LocallyIntegrable (fun x : X => 1/‖x i‖) := by
  intro x
  --> x : X  ⊢ IntegrableAtFilter (fun x => 1 / ‖x i‖) (𝓝 x) volume
  refine ⟨Metric.closedBall x 1, Metric.closedBall_mem_nhds _ one_pos, ?_⟩
  --> ⊢ IntegrableOn (fun x => 1 / ‖x i‖) (Metric.closedBall x 1) volume
  rw [IntegrableOn, closedBall_pi _ zero_le_one, volume_pi, Measure.restrict_pi_pi]
  --> ⊢ Integrable (fun x => 1 / ‖x i‖) (Measure.pi fun i => volume.restrict (Metric.closedBall (x i) 1))
  have fi (j) : IsFiniteMeasure (volume.restrict (Metric.closedBall (x j) 1)) := isFiniteMeasure_restrict.2 measure_closedBall_lt_top.ne
  exact integrable_comp_eval (μ:=fun j => volume.restrict (Metric.closedBall (x j) 1)) (i:=i) (li0.integrableOn_isCompact (isCompact_closedBall _ _))
lemma li2 (i c) : LocallyIntegrable (fun x : X => 1/‖x i-c‖) := by
  refine (locallyIntegrable_map_homeomorph (Homeomorph.addRight (fun _ => -c : X)) (f:=fun x : X => 1/‖x i‖)).1 ?_
  --> ⊢ LocallyIntegrable (fun x => 1 / ‖x i‖) (Measure.map (⇑(Homeomorph.addRight fun x => -c)) volume)
  simpa [map_add_right_eq_self] using li1 i
lemma li3 (i j) (h : j ≠ i) : LocallyIntegrable (fun x : X => 1/‖x i-x j‖) := by
  let L : X →ₗ[ℝ] X := LinearMap.pi fun k => if k=j then (LinearMap.proj i : X →ₗ[ℝ] Space) - LinearMap.proj j else LinearMap.proj k
  have hL : Function.Involutive L := by
    intro x; funext k; /-> x : X;  k : Fin 10  ⊢ L (L x) k = x k -/ by_cases g : k=j <;> simp [L,g,h.symm]
  let T := (LinearEquiv.ofInvolutive L hL).toContinuousLinearEquiv
  have : LocallyIntegrable (fun x : X => 1/‖x j‖) (volume.map T) := by
    rw [Measure.isAddLeftInvariant_eq_smul (volume.map T) volume]
    --> ⊢ LocallyIntegrable (fun x => 1 / ‖x j‖) ((Measure.map (⇑T) volume).addHaarScalarFactor volume • volume)
    intro x
    --> x : X
    --> ⊢ IntegrableAtFilter (fun x => 1 / ‖x j‖) (𝓝 x) ((Measure.map (⇑T) volume).addHaarScalarFactor volume • volume)
    obtain ⟨s,a,b⟩ := li1 j x
    --> s : Set X;  a : s ∈ 𝓝 x;  b : IntegrableOn (fun x => 1 / ‖x j‖) s volume
    refine ⟨s,a,?_⟩
    --> ⊢ IntegrableOn (fun x => 1 / ‖x j‖) s ((Measure.map (⇑T) volume).addHaarScalarFactor volume • volume)
    rw [IntegrableOn, Measure.restrict_smul]; /-> ⊢ Integrable (fun x => 1 / ‖x j‖) ((Measure.map (⇑T) volume).addHaarScalarFactor volume • volume.restrict s) -/ exact Integrable.smul_measure_nnreal b
  have : LocallyIntegrable (fun x => 1/‖L x j‖) := (locallyIntegrable_map_homeomorph T.toHomeomorph).1 this
  simpa [L] using this
def ZZ : Fin 4 → ℝ := ![4,5,1,1]
def RR (a : Fin 4) : Space := !₂[![-1.996,1.699,-4.46,3.947] a,0,0]
lemma Zp (a) : 0 ≤ ZZ a := by fin_cases a <;> simp [ZZ]
def rep (x : X) := ∑ i, ∑ j ∈ Finset.Iio i, 1/‖x i-x j‖
def att (i) (x : X) := ∑ a, ZZ a * (1/‖x i-RR a‖)
abbrev Vn := nuclearRepulsion nuclei
lemma pot (x) : Mo.potential x = rep x - ∑ i, att i x + Vn := by
  change coulomb nuclei x + Vn = _
  --> ⊢ coulomb nuclei x + Vn = rep x - ∑ i, att i x + Vn
  rw [rep, ← Finset.sum_sub_distrib]
  --> ⊢ coulomb nuclei x + Vn = ∑ x_1, (∑ j < x_1, 1 / ‖x x_1 - x j‖ - att x_1 x) + Vn
  simp [coulomb,nuclei,att,Fin.sum_univ_four,ZZ,RR,div_eq_mul_inv,add_assoc]
lemma lirep : LocallyIntegrable rep := locallyIntegrable_finset_sum _ fun i _ => locallyIntegrable_finset_sum _ fun j h => li3 i j (Finset.mem_Iio.1 h).ne
lemma liatt (i) : LocallyIntegrable (att i) := locallyIntegrable_finset_sum _ fun a _ => (li2 i (RR a)).smul (ZZ a)
lemma lipot : LocallyIntegrable Mo.potential := by
  rw [funext pot]
  --> ⊢ LocallyIntegrable (fun x => rep x - ∑ i, att i x + Vn) volume
  exact (lirep.sub (locallyIntegrable_finset_sum _ fun i _ => liatt i)).add (locallyIntegrable_const _)
lemma isum {ι} [Fintype ι] {f : ι → X → ℝ} (h : ∀ i, Integrable (f i)) : Integrable fun x => ∑ i, f i x := integrable_finset_sum _ fun i _ => h i
lemma esum {ι} [Fintype ι] {f : ι → X → ℝ} (h : ∀ i, Integrable (f i)) : ∫ x, ∑ i, f i x = ∑ i, ∫ x, f i x := integral_finset_sum _ fun i _ => h i
lemma csq {f : X → ℂ} (c : HasCompactSupport f) : HasCompactSupport fun x => ‖f x‖^2 := c.comp_left (g:=fun z : ℂ => ‖z‖^2) (by simp)
lemma imul {V : X → ℝ} (v : LocallyIntegrable V) {f : X → ℂ} (h : Continuous f) (c : HasCompactSupport f) : Integrable fun x => V x*‖f x‖^2 :=
  v.integrable_smul_right_of_hasCompactSupport (by fun_prop) (csq c)
lemma isq {f : X → ℂ} (h : Continuous f) (c : HasCompactSupport f) : Integrable fun x => ‖f x‖^2 := by
  simpa using imul (locallyIntegrable_const 1) h c
lemma ikin (B) {f} (h : Sm f) (c : HasCompactSupport f) : Integrable (kin B f) := by
  have := h.continuous
  --> this : Continuous f
  have := h.continuous_fderiv (by simp)
  --> this : Continuous (fderiv ℝ f)
  refine Continuous.integrable_of_hasCompactSupport (by unfold kin; fun_prop) (HasCompactSupport.intro c fun x hx => ?_)
  --> x : X;  hx : x ∉ tsupport f  ⊢ kin B f x = 0
  simp [kin,image_eq_zero_of_notMem_tsupport hx,fderiv_of_notMem_tsupport ℝ hx]
lemma iden (B) {f} (h : Sm f) (c : HasCompactSupport f) : Integrable (den B f) := (ikin B h c).add (imul lipot h.continuous c)
open scoped Convolution in
lemma moll {f : X → ℂ} {K R C} (h : LipschitzWith K f) (hR : ∀ x, R ≤ ‖x‖ → f x=0) (hC : ∀ x, ‖f x‖ ≤ C) :
  ∃ g : ℕ → X → ℂ, (∀ n, Sm (g n)) ∧ (∀ n x, R+1<‖x‖ → g n x=0) ∧ (∀ n x, ‖g n x‖ ≤ C ∧ ‖fderiv ℝ (g n) x‖ ≤ K) ∧
  ∀ᵐ x, Tendsto (g · x) atTop (𝓝 (f x)) ∧ Tendsto (fun n => fderiv ℝ (g n) x) atTop (𝓝 (fderiv ℝ f x)) := by
  let b (n : ℕ) : ContDiffBump (0:X) := ⟨1/(n+1)/2,1/(n+1),by positivity,half_lt_self (by positivity)⟩
  have b0 : Tendsto (fun n => (b n).rOut) atTop (𝓝 0) := tendsto_one_div_add_atTop_nhds_zero_nat
  have b1 : ∀ᶠ n in atTop, (b n).rOut ≤ 2*(b n).rIn := .of_forall fun n => by dsimp [b]; /-> n : ℕ  ⊢ 1 / (↑n + 1) ≤ 2 * (1 / (↑n + 1) / 2) -/ linarith
  have hc := h.continuous
  --> hc : Continuous f
  have l : LocallyIntegrable f := hc.locallyIntegrable
  have dk (x) : ‖fderiv ℝ f x‖ ≤ K := norm_fderiv_le_of_lipschitz ℝ h
  have l' : LocallyIntegrable (fderiv ℝ f) := (memLp_top_of_bound (measurable_fderiv ℝ f).aestronglyMeasurable K (.of_forall dk)).locallyIntegrable le_top
  let g (n x) := ∫ t, (b n).normed volume t • f (x-t)
  have d (n x) : fderiv ℝ (g n) x = ∫ t, (b n).normed volume t • fderiv ℝ f (x-t) := by
    have bc := (b n).continuous_normed (μ:=volume)
    --> bc : Continuous ((b n).normed volume)
    refine (hasFDerivAt_integral_of_dominated_loc_of_lip' (s:=Set.univ) (bound:=fun t => (b n).normed volume t*K) univ_mem ?_ ?_ ?_ ?_ ((b n).integrable_normed.mul_const _) ?_).2.fderiv
    --> ⊢ ∀ x ∈ Set.univ, AEStronglyMeasurable (fun t => (b n).normed volume t • f (x - t)) volume
    · intro y _; /-> y : X;  a✝ : y ∈ Set.univ  ⊢ AEStronglyMeasurable (fun t => (b n).normed volume t • f (y - t)) volume -/ exact Continuous.aestronglyMeasurable (by fun_prop)
    --> ⊢ Integrable (fun t => (b n).normed volume t • f (x - t)) volume
    · exact Continuous.integrable_of_hasCompactSupport (by fun_prop) (b n).hasCompactSupport_normed.smul_right
    --> ⊢ AEStronglyMeasurable (fun t => (b n).normed volume t • fderiv ℝ f (x - t)) volume
    · exact bc.aestronglyMeasurable.smul ((measurable_fderiv ℝ f).comp (by fun_prop)).aestronglyMeasurable
    --> ⊢ ∀ᵐ (a : X), ∀ x_1 ∈ Set.univ, ‖(b n).normed volume a • f (x_1 - a) - (b n).normed volume a • f (x - a)‖ ≤ (b n).normed volume a * ↑K * ‖x_1 - x‖
    · refine .of_forall fun t y _ => ?_
      --> t y : X;  x✝ : y ∈ Set.univ
      --> ⊢ ‖(b n).normed volume t • f (y - t) - (b n).normed volume t • f (x - t)‖ ≤ (b n).normed volume t * ↑K * ‖y - x‖
      rw [← smul_sub,norm_smul,Real.norm_of_nonneg ((b n).nonneg_normed _),mul_assoc]
      --> ⊢ (b n).normed volume t * ‖f (y - t) - f (x - t)‖ ≤ (b n).normed volume t * (↑K * ‖y - x‖)
      exact mul_le_mul_of_nonneg_left (by simpa using h.norm_sub_le (y-t) (x-t)) ((b n).nonneg_normed _)
    --> ⊢ ∀ᵐ (a : X), HasFDerivAt (fun x => (b n).normed volume a • f (x - a)) ((b n).normed volume a • fderiv ℝ f (x - a)) x
    · filter_upwards [(quasiMeasurePreserving_sub_left volume x).ae (h.ae_differentiableAt (μ:=volume))] with t ht
      --> t : X;  ht : DifferentiableAt ℝ f (x - t)
      --> ⊢ HasFDerivAt (fun x => (b n).normed volume t • f (x - t)) ((b n).normed volume t • fderiv ℝ f (x - t)) x
      exact ((hasFDerivAt_comp_sub t).2 ht.hasFDerivAt).const_smul ((b n).normed volume t)
  have bd {E : Type} [NormedAddCommGroup E] [NormedSpace ℝ E] (u : X → E) (c : ℝ) (hu : ∀ x, ‖u x‖ ≤ c) (n) : ‖∫ t, (b n).normed volume t • u t‖ ≤ c := by
    refine (norm_integral_le_of_norm_le ((b n).integrable_normed.mul_const c) (.of_forall fun t => ?_)).trans (by rw [integral_mul_const,(b n).integral_normed,one_mul])
    --> t : X  ⊢ ‖(b n).normed volume t • u t‖ ≤ (b n).normed volume t * c
    rw [norm_smul,Real.norm_of_nonneg ((b n).nonneg_normed _)]
    --> ⊢ (b n).normed volume t * ‖u t‖ ≤ (b n).normed volume t * c
    exact mul_le_mul_of_nonneg_left (hu _) ((b n).nonneg_normed _)
  refine ⟨g,fun n => (b n).hasCompactSupport_normed.contDiff_convolution_left (ContinuousLinearMap.lsmul ℝ ℝ) (b n).contDiff_normed l,?_,?_,?_⟩
  --> ⊢ ∀ (n : ℕ) (x : X), R + 1 < ‖x‖ → g n x = 0
  · intro n x hx
    --> n : ℕ;  x : X;  hx : R + 1 < ‖x‖
    refine integral_eq_zero_of_ae (.of_forall fun t => ?_)
    --> t : X  ⊢ (fun t => (b n).normed volume t • f (x - t)) t = 0 t
    by_cases z : (b n).normed volume t=0
    --> z : (b n).normed volume t = 0
    · simp [z]
    --> z : ¬(b n).normed volume t = 0
    have z := Function.mem_support.2 z
    --> z : t ∈ Function.support ((b n).normed volume)
    rw [(b n).support_normed_eq,mem_ball_zero_iff] at z
    --> z : ‖t‖ < (b n).rOut
    have : (b n).rOut ≤ 1 := div_le_one_of_le₀ (by simp) (by positivity)
    simp [hR (x-t) (by linarith [norm_sub_norm_le x t])]
  --> ⊢ ∀ (n : ℕ) (x : X), ‖g n x‖ ≤ C ∧ ‖fderiv ℝ (g n) x‖ ≤ ↑K
  · intro n x; rw [d]; /-> n : ℕ;  x : X  ⊢ ‖g n x‖ ≤ C ∧ ‖∫ (t : X), (b n).normed volume t • fderiv ℝ f (x - t)‖ ≤ ↑K -/ exact ⟨bd _ _ (fun _ => hC _) n,bd _ _ (fun _ => dk _) n⟩
  --> ⊢ ∀ᵐ (x : X), Tendsto (fun x_1 => g x_1 x) atTop (𝓝 (f x)) ∧ Tendsto (fun n => fderiv ℝ (g n) x) atTop (𝓝 (fderiv ℝ f x))
  · simp only [d]
    --> ⊢ ∀ᵐ (x : X), … ∧ Tendsto (fun n => ∫ (t : X), (b n).normed volume t • fderiv ℝ f (x - t)) atTop (𝓝 (fderiv ℝ f x))
    exact (ContDiffBump.ae_convolution_tendsto_right_of_locallyIntegrable b0 b1 l).and (ContDiffBump.ae_convolution_tendsto_right_of_locallyIntegrable b0 b1 l')
def PP (s : Equiv.Perm (Fin 10)) : X ≃L[ℝ] X := (LinearEquiv.funCongrLeft ℝ Space s).toContinuousLinearEquiv
lemma Pn (s x) : ‖PP s x‖=‖x‖ := s.surjective.pi_norm_comp x
lemma Pae (s) {p : X → Prop} (h : ∀ᵐ x, p x) : ∀ᵐ x, p (PP s x) :=
  ae_of_ae_map (PP s).continuous.aemeasurable ((Measure.absolutelyContinuous_isAddHaarMeasure (volume.map (PP s)) volume).ae_le h)
lemma moll2 {f : X → ℂ} {K R C} (h : LipschitzWith K f) (hR : ∀ x, R ≤ ‖x‖ → f x=0) (hC : ∀ x, ‖f x‖ ≤ C) (an : Anti f) :
  ∃ g : ℕ → X → ℂ, (∀ n, Sm (g n)) ∧ (∀ n, Anti (g n)) ∧ (∀ n x, R+1<‖x‖ → g n x=0) ∧ (∀ n x, ‖g n x‖ ≤ C) ∧ (∀ n x e, ‖fderiv ℝ (g n) x e‖ ≤ K*‖e‖) ∧
  ∀ᵐ x, Tendsto (g · x) atTop (𝓝 (f x)) ∧ ∀ e, Tendsto (fun n => fderiv ℝ (g n) x e) atTop (𝓝 (fderiv ℝ f x e)) := by
  obtain ⟨g,sm,z,b,t⟩ := moll h hR hC
  --> g : ℕ → X → ℂ;  sm : ∀ (n : ℕ), Sm (g n);  z : ∀ (n : ℕ) (x : X), R + 1 < ‖x‖ → g n x = 0
  --> b : ∀ (n : ℕ) (x : X), ‖g n x‖ ≤ C ∧ ‖fderiv ℝ (g n) x‖ ≤ ↑K
  --> t : ∀ᵐ (x : X), Tendsto (fun x_1 => g x_1 x) atTop (𝓝 (f x)) ∧ Tendsto (fun n => fderiv ℝ (g n) x) atTop (𝓝 (fderiv ℝ f x))
  let H : Subgroup (Equiv.Perm (Fin 10) × ℤˣ) := {
    carrier := {p | ∀ x : X, ((p.2:ℤ):ℂ)*f (x ∘ p.1)=f x}
    one_mem' := by simp
    mul_mem' := by
      --> ⊢ ∀ {a b : Equiv.Perm (Fin 10) × ℤˣ}, a ∈ {p | ∀ (x : X), ↑↑p.2 * f (x ∘ ⇑p.1) = f x} → b ∈ {p | ∀ (x : X), ↑↑p.2 * f (x ∘ ⇑p.1) = f x} → a * b ∈ {p | ∀ (x : X), ↑↑p.2 * f (x ∘ ⇑p.1) = f x}
      intro p q a b x
      --> p q : Equiv.Perm (Fin 10) × ℤˣ;  a : p ∈ {p | ∀ (x : X), ↑↑p.2 * f (x ∘ ⇑p.1) = f x}
      --> b : q ∈ {p | ∀ (x : X), ↑↑p.2 * f (x ∘ ⇑p.1) = f x};  x : X  ⊢ ↑↑(p * q).2 * f (x ∘ ⇑(p * q).1) = f x
      rw [← a x,← b (x ∘ p.1)]; /-> ⊢ ↑↑(p * q).2 * f (x ∘ ⇑(p * q).1) = ↑↑p.2 * (↑↑q.2 * f ((x ∘ ⇑p.1) ∘ ⇑q.1)) -/ simp [mul_assoc,Function.comp_def]
    inv_mem' := by
      --> ⊢ ∀ {x : Equiv.Perm (Fin 10) × ℤˣ}, x ∈ {p | ∀ (x : X), ↑↑p.2 * f (x ∘ ⇑p.1) = f x} → x⁻¹ ∈ {p | ∀ (x : X), ↑↑p.2 * f (x ∘ ⇑p.1) = f x}
      intro p a x
      --> p : Equiv.Perm (Fin 10) × ℤˣ;  a : p ∈ {p | ∀ (x : X), ↑↑p.2 * f (x ∘ ⇑p.1) = f x};  x : X
      --> ⊢ ↑↑p⁻¹.2 * f (x ∘ ⇑p⁻¹.1) = f x
      rw [← a (x ∘ _)]
      --> ⊢ ↑↑p⁻¹.2 * (↑↑p.2 * f ((x ∘ ⇑p⁻¹.1) ∘ ⇑p.1)) = f x
      rcases Int.units_eq_one_or p.2 with e|e <;> simp [e,Function.comp_def] }
  have : Fintype H := Fintype.ofFinite _
  let s (p : H) : ℂ := (p.1.2:ℤ)
  have sn (p) : ‖s p‖=1 := by rcases Int.units_eq_one_or p.1.2 with e|e <;> simp [s,e]
  let av (u : H → ℂ) := (Fintype.card H:ℂ)⁻¹ * ∑ p, s p*u p
  have ab (u c) (hu : ∀ p, ‖u p‖ ≤ c) : ‖av u‖ ≤ c := by
    simp only [av,norm_mul,norm_inv,Complex.norm_natCast]
    --> ⊢ (↑(Fintype.card ↥H))⁻¹ * ‖∑ p, s p * u p‖ ≤ c
    rw [inv_mul_le_iff₀ (by exact_mod_cast Fintype.card_pos)]
    --> ⊢ ‖∑ p, s p * u p‖ ≤ ↑(Fintype.card ↥H) * c
    exact (norm_sum_le_of_le _ (n:=fun _ => c) fun p _ => by simpa [sn] using hu p).trans (by simp)
  have al (u : ℕ → H → ℂ) (v : H → ℂ) (c) (a : ∀ p, Tendsto (u · p) atTop (𝓝 (v p))) (b : ∀ p, s p*v p=c) : Tendsto (fun n => av (u n)) atTop (𝓝 c) := by
    simpa [b,av] using (tendsto_finset_sum Finset.univ fun p _ => (a p).const_mul (s p)).const_mul (Fintype.card H:ℂ)⁻¹
  have d (n x e) : fderiv ℝ (fun x => av fun p => g n (PP p.1.1 x)) x e = av fun p => fderiv ℝ (g n) (PP p.1.1 x) (PP p.1.1 e) := by
    have := ((HasFDerivAt.fun_sum (u:=Finset.univ) fun (p:H) _ => (((sm n).differentiable (by simp) _).hasFDerivAt.comp x (PP p.1.1).hasFDerivAt).const_mul (s p)).const_mul (Fintype.card H:ℂ)⁻¹).fderiv
    --> this : fderiv ℝ (fun y => (↑(Fintype.card ↥H))⁻¹ * ∑ i, s i * (g n ∘ ⇑(PP (↑i).1)) y) x = (↑(Fintype.card ↥H))⁻¹ • ∑ i, s i • fderiv ℝ (g n) ((PP (↑i).1) x) ∘SL ↑(PP (↑i).1)
    refine (congrArg (fun L : X →L[ℝ] ℂ => L e) this).trans ?_; /-> ⊢ ((↑(Fintype.card ↥H))⁻¹ • ∑ i, s i • fderiv ℝ (g n) ((PP (↑i).1) x) ∘SL ↑(PP (↑i).1)) e = … -/ simp [av]
  refine ⟨fun n x => av fun p => g n (PP p.1.1 x),?_,?_,?_,fun n x => ab _ _ fun p => (b _ _).1,?_,?_⟩
  --> ⊢ ∀ (n : ℕ), Sm ((fun n x => av fun p => g n ((PP (↑p).1) x)) n)
  · exact fun n => contDiff_const.mul (ContDiff.sum fun p _ => contDiff_const.mul ((sm n).comp (PP _).contDiff))
  --> ⊢ ∀ (n : ℕ), Anti ((fun n x => av fun p => g n ((PP (↑p).1) x)) n)
  · intro n i j a b x
    --> n : ℕ;  i j : Fin 10;  a : i ≠ j;  b : ↑i < 5 ↔ ↑j < 5;  x : X
    --> ⊢ … n (x ∘ ⇑(Equiv.swap i j)) = -(fun n x => av fun p => g n ((PP (↑p).1) x)) n x
    let q : H := ⟨(Equiv.swap i j,-1),fun x => by simp [an i j a b x]⟩
    simp only [av]
    --> ⊢ (↑(Fintype.card ↥H))⁻¹ * ∑ x_1, s x_1 * g n ((PP (↑x_1).1) (x ∘ ⇑(Equiv.swap i j))) = -((↑(Fintype.card ↥H))⁻¹ * ∑ x_1, s x_1 * g n ((PP (↑x_1).1) x))
    rw [← mul_neg,← Finset.sum_neg_distrib]; congr 1
    --> ⊢ ∑ x_1, s x_1 * g n ((PP (↑x_1).1) (x ∘ ⇑(Equiv.swap i j))) = ∑ x_1, -(s x_1 * g n ((PP (↑x_1).1) x))
    refine Fintype.sum_equiv (Equiv.mulLeft q) _ _ fun p => ?_
    --> p : ↥H
    --> ⊢ s p * g n ((PP (↑p).1) (x ∘ ⇑(Equiv.swap i j))) = -(s ((Equiv.mulLeft q) p) * g n ((PP (↑((Equiv.mulLeft q) p)).1) x))
    have : s (Equiv.mulLeft q p) = -s p := by simp [s,q]
    rw [this,neg_mul,neg_neg]; /-> ⊢ s p * g n ((PP (↑p).1) (x ∘ ⇑(Equiv.swap i j))) = s p * g n ((PP (↑((Equiv.mulLeft q) p)).1) x) -/ rfl
  --> ⊢ ∀ (n : ℕ) (x : X), R + 1 < ‖x‖ → (fun n x => av fun p => g n ((PP (↑p).1) x)) n x = 0
  · intro n x hx
    --> n : ℕ;  x : X;  hx : R + 1 < ‖x‖
    have zz (p) := z n (PP p x) (by rwa [Pn])
    --> zz : ∀ (p : Equiv.Perm (Fin 10)), g n ((PP p) x) = 0
    simp [av,zz]
  --> ⊢ ∀ (n : ℕ) (x e : X), ‖(fderiv ℝ ((fun n x => av fun p => g n ((PP (↑p).1) x)) n) x) e‖ ≤ ↑K * ‖e‖
  · intro n x e; rw [d]
    --> n : ℕ;  x e : X  ⊢ ‖av fun p => (fderiv ℝ (g n) ((PP (↑p).1) x)) ((PP (↑p).1) e)‖ ≤ ↑K * ‖e‖
    exact ab _ _ fun p => ContinuousLinearMap.le_of_opNorm_le_of_le _ (b _ _).2 (Pn _ _).le
  --> ⊢ ∀ᵐ (x : X), Tendsto (fun x_1 => (fun n x => av fun p => g n ((PP (↑p).1) x)) x_1 x) atTop (𝓝 (f x)) ∧ ∀ (e : X), Tendsto (fun n => (fderiv ℝ ((fun n x => av fun p => g n ((PP (↑p).1) x)) n) x) e) atTop (𝓝 ((fderiv ℝ f x) e))
  · filter_upwards [ae_all_iff.2 fun p => Pae p (t.and h.ae_differentiableAt)] with x hx
    --> x : X
    --> hx : ∀ (i : Equiv.Perm (Fin 10)), (Tendsto (fun x_1 => g x_1 ((PP i) x)) atTop (𝓝 (f ((PP i) x))) ∧ Tendsto (fun n => fderiv ℝ (g n) ((PP i) x)) atTop (𝓝 (fderiv ℝ f ((PP i) x)))) ∧ DifferentiableAt ℝ f ((PP i) x)
    --> ⊢ Tendsto (fun x_1 => av fun p => g x_1 ((PP (↑p).1) x)) atTop (𝓝 (f x)) ∧ ∀ (e : X), Tendsto (fun n => (fderiv ℝ (fun x => av fun p => g n ((PP (↑p).1) x)) x) e) atTop (𝓝 ((fderiv ℝ f x) e))
    refine ⟨al _ _ _ (fun p => (hx _).1.1) (fun p => p.2 x),fun e => ?_⟩
    --> e : X
    simp only [d]
    --> ⊢ Tendsto (fun n => av fun p => (fderiv ℝ (g n) ((PP (↑p).1) x)) ((PP (↑p).1) e)) atTop (𝓝 ((fderiv ℝ f x) e))
    refine al _ _ _ (fun p => (hx p.1.1).1.2.eval_const (PP p.1.1 e)) fun p => ?_
    --> p : ↥H  ⊢ s p * (fderiv ℝ f ((PP (↑p).1) x)) ((PP (↑p).1) e) = (fderiv ℝ f x) e
    have := (((hx p.1.1).2.hasFDerivAt.comp x (PP p.1.1).hasFDerivAt).const_mul (s p)).congr_of_eventuallyEq (f₁:=f) (.of_forall fun y => (p.2 y).symm)
    --> this : HasFDerivAt f (s p • fderiv ℝ f ((PP (↑p).1) x) ∘SL ↑(PP (↑p).1)) x
    rw [this.fderiv]; /-> ⊢ s p * (fderiv ℝ f ((PP (↑p).1) x)) ((PP (↑p).1) e) = (s p • fderiv ℝ f ((PP (↑p).1) x) ∘SL ↑(PP (↑p).1)) e -/ simp
lemma glip {f : X → ℂ} {R C} (h : LocallyLipschitz f) (hR : ∀ x, R ≤ ‖x‖ → f x=0) (hC : ∀ x, ‖f x‖ ≤ C) : ∃ K, LipschitzWith K f := by
  obtain ⟨K,k⟩ := h.locallyLipschitzOn.exists_lipschitzOnWith_of_compact (isCompact_closedBall (0:X) (R+1))
  --> K : NNReal;  k : LipschitzOnWith K f (Metric.closedBall 0 (R + 1))
  have c : 0 ≤ C := (norm_nonneg _).trans (hC 0)
  refine ⟨_,LipschitzWith.of_dist_le' (K:=K+2*C) fun x y => ?_⟩
  --> x y : X  ⊢ dist (f x) (f y) ≤ (↑K + 2 * C) * dist x y
  have d : 0 ≤ dist x y := dist_nonneg
  by_cases a : 1 ≤ dist x y
  --> a : 1 ≤ dist x y
  · nlinarith [dist_le_norm_add_norm (f x) (f y),hC x,hC y,K.coe_nonneg]
  --> a : ¬1 ≤ dist x y
  by_cases b : R ≤ ‖x‖ ∧ R ≤ ‖y‖
  --> b : R ≤ ‖x‖ ∧ R ≤ ‖y‖
  · rw [hR x b.1,hR y b.2,dist_self]; /-> ⊢ 0 ≤ (↑K + 2 * C) * dist x y -/ positivity
  --> b : ¬(R ≤ ‖x‖ ∧ R ≤ ‖y‖)
  have := abs_le.1 (abs_norm_sub_norm_le x y)
  --> this : -‖x - y‖ ≤ ‖x‖ - ‖y‖ ∧ ‖x‖ - ‖y‖ ≤ ‖x - y‖
  rw [← dist_eq_norm] at this
  --> this : -dist x y ≤ ‖x‖ - ‖y‖ ∧ ‖x‖ - ‖y‖ ≤ dist x y
  have := k.dist_le_mul x (mem_closedBall_zero_iff.2 (by by_contra q; exact b ⟨by linarith [this.1,this.2],by linarith [this.1,this.2]⟩)) y (mem_closedBall_zero_iff.2 (by by_contra q; /-> q : ¬‖y‖ ≤ R + 1  ⊢ False -/ exact b ⟨by linarith [this.1,this.2],by linarith [this.1,this.2]⟩))
  --> this : dist (f x) (f y) ≤ ↑K * dist x y
  nlinarith
lemma lowlip {B E} (L : Low B E) {f : X → ℂ} (h : LocallyLipschitz f) (c : HasCompactSupport f) (an : Anti f) : Integrable (den B f) ∧ E * ∫ x, ‖f x‖^2 ≤ ∫ x, den B f x := by
  obtain ⟨R,-,hR⟩ := c.exists_pos_le_norm
  --> R : ℝ;  hR : ∀ (x : X), R ≤ ‖x‖ → f x = 0
  obtain ⟨C,hC⟩ := c.exists_bound_of_continuous h.continuous
  --> C : ℝ;  hC : ∀ (x : X), ‖f x‖ ≤ C
  obtain ⟨K,k⟩ := glip h hR hC
  --> K : NNReal;  k : LipschitzWith K f
  obtain ⟨g,sm,a,z,b,d,t⟩ := moll2 k hR hC an
  --> g : ℕ → X → ℂ;  sm : ∀ (n : ℕ), Sm (g n);  a : ∀ (n : ℕ), Anti (g n)
  --> z : ∀ (n : ℕ) (x : X), R + 1 < ‖x‖ → g n x = 0;  b : ∀ (n : ℕ) (x : X), ‖g n x‖ ≤ C
  --> d : ∀ (n : ℕ) (x e : X), ‖(fderiv ℝ (g n) x) e‖ ≤ ↑K * ‖e‖
  --> t : ∀ᵐ (x : X), Tendsto (fun x_1 => g x_1 x) atTop (𝓝 (f x)) ∧ ∀ (e : X), Tendsto (fun n => (fderiv ℝ (g n) x) e) atTop (𝓝 ((fderiv ℝ f x) e))
  let S := Metric.closedBall (0:X) (R+1)
  have cS : IsCompact S := isCompact_closedBall _ _
  have z0 (n x) (h : x ∉ S) : g n x=0 := z n x (by simpa [S] using h)
  have z1 (n x) (h : x ∉ S) : fderiv ℝ (g n) x=0 := fderiv_of_notMem_tsupport ℝ fun q => h (closure_minimal (Function.support_subset_iff'.2 (z0 n)) cS.isClosed q)
  have cg (n) := HasCompactSupport.intro cS (z0 n)
  --> cg : ∀ (n : ℕ), HasCompactSupport (g n)
  have dom (u : ℕ → X → ℝ) (v w : X → ℝ) (i : ∀ n, Integrable (u n)) (l : LocallyIntegrable w) (z : ∀ n, ∀ x ∉ S, u n x=0) (b : ∀ n x, ‖u n x‖ ≤ w x) (t : ∀ᵐ x, Tendsto (u · x) atTop (𝓝 (v x))) : Integrable v ∧ Tendsto (fun n => ∫ x, u n x) atTop (𝓝 (∫ x, v x)) := by
    have j := (l.integrableOn_isCompact cS).integrable_indicator cS.measurableSet
    --> j : Integrable (S.indicator w) volume
    have q (n x) : ‖u n x‖ ≤ S.indicator w x := by
      by_cases h : x ∈ S
      --> h : x ∈ S
      · simpa [h] using b n x
      --> h : x ∉ S
      · simp [h,z]
    exact ⟨j.mono' (aestronglyMeasurable_of_tendsto_ae _ (fun n => (i n).1) t) (t.mono fun x h => le_of_tendsto' h.norm (q · x)),tendsto_integral_of_dominated_convergence _ (fun n => (i n).1) j (fun n => .of_forall (q n)) t⟩
  have p := dom _ (fun x => ‖f x‖^2) _ (fun n => isq (sm n).continuous (cg n)) (locallyIntegrable_const (C^2)) (by intro n x h; simp [z0 n x h]) (by intro n x; rw [norm_pow,norm_norm]; gcongr; apply b) (t.mono fun x h => h.1.norm.pow 2)
  --> p : Integrable (fun x => ‖f x‖ ^ 2) volume ∧ Tendsto (fun n => ∫ (x : X), ‖g n x‖ ^ 2) atTop (𝓝 (∫ (x : X), ‖f x‖ ^ 2))
  have q := dom _ (den B f) (fun x => (∑ i, ∑ k, (K*‖ee i k‖+‖Complex.I*(AA B (x i) k:ℝ)‖*C)^2/2)+C^2*‖Mo.potential x‖) (fun n => iden B (sm n) (cg n))
    (LocallyIntegrable.add (Continuous.locallyIntegrable (by fun_prop)) (LocallyIntegrable.smul (fun x => (lipot x).norm) (C^2)))
    (by intro n x h; /-> n : ℕ;  x : X;  h : x ∉ S  ⊢ den B (g n) x = 0 -/ simp [den,kin,z0 n x h,z1 n x h])
    (by
      --> ⊢ ∀ (n : ℕ) (x : X), ‖den B (g n) x‖ ≤ ∑ i, ∑ k, (↑K * ‖ee i k‖ + ‖Complex.I * ↑((AA B (x i)).ofLp k)‖ * C) ^ 2 / 2 + C ^ 2 * ‖Mo.potential x‖
      intro n x
      --> n : ℕ;  x : X
      refine norm_add_le_of_le (norm_sum_le_of_le _ fun i _ => norm_sum_le_of_le _ fun k _ => ?_) ?_
      --> i : Fin 10;  x✝¹ : i ∈ Finset.univ;  k : Fin 3;  x✝ : k ∈ Finset.univ
      --> ⊢ ‖‖(fderiv ℝ (g n) x) (ee i k) + Complex.I * ↑((AA B (x i)).ofLp k) * g n x‖ ^ 2 / 2‖ ≤ …
      · rw [norm_div,norm_pow,norm_norm,Real.norm_two]; gcongr
        --> ⊢ … ≤ ↑K * ‖ee i k‖ + …
        exact norm_add_le_of_le (d _ _ _) (norm_mul_le_of_le le_rfl (b _ _))
      --> ⊢ ‖Mo.potential x * ‖g n x‖ ^ 2‖ ≤ C ^ 2 * ‖Mo.potential x‖
      · rw [norm_mul,norm_pow,norm_norm,mul_comm]; gcongr; /-> ⊢ ‖g n x‖ ≤ C -/ apply b)
    (t.mono fun x h => (tendsto_finset_sum _ fun i _ => tendsto_finset_sum _ fun k _ => (((h.2 _).add (h.1.const_mul _)).norm.pow 2).div_const 2).add ((h.1.norm.pow 2).const_mul _))
  --> q : Integrable (den B f) volume ∧ Tendsto (fun n => ∫ (x : X), den B (g n) x) atTop (𝓝 (∫ (x : X), den B f x))
  exact ⟨q.1,le_of_tendsto_of_tendsto' (p.2.const_mul E) q.2 fun n => L _ (sm n) (cg n) (a n)⟩
def sr (e : ℝ) (z : Space) := √(‖z‖^2+e)
lemma srp {e} (h : 0<e) (z) : 0<sr e z := by unfold sr; positivity
lemma srl {e} (h : 0<e) (z) : ‖z‖ ≤ sr e z := Real.le_sqrt_of_sq_le (by linarith)
def bf (e z) (k : Fin 3) := (z:Space) k/(sr e z*(1+sr e z))
def df (e z) (k : Fin 3) := 1/(sr e z*(1+sr e z)) - z k^2*((1+2*sr e z)/(sr e z^3*(1+sr e z)^2))
lemma cbf {e} (h : 0<e) (k) : Continuous (bf e · k) ∧ Continuous (df e · k) := by
  have : Continuous (sr e) := by unfold sr; /-> ⊢ Continuous fun z => √(‖z‖ ^ 2 + e) -/ fun_prop
  unfold bf df
  --> ⊢ (Continuous fun x => x.ofLp k / (sr e x * (1 + sr e x))) ∧ Continuous fun x => 1 / (sr e x * (1 + sr e x)) - x.ofLp k ^ 2 * ((1 + 2 * sr e x) / (sr e x ^ 3 * (1 + sr e x) ^ 2))
  constructor <;> fun_prop (disch := intro z; have := srp h z; positivity)
lemma dbf {e} (h : 0<e) (c i k) (x : X) : HasLineDerivAt ℝ (fun x : X => bf e (x i-c) k) (df e (x i-c) k) x (ee i k) := by
  have a : HasDerivAt (fun t : ℝ => (x+t • ee i k) i-c) (EuclideanSpace.single k 1) 0 := by
    simpa [ee] using (hasDerivAt_id (0:ℝ)).smul_const (EuclideanSpace.single k (1:ℝ))
  have b := (a.norm_sq.add_const e).sqrt (by positivity)
  --> b : HasDerivAt (fun y => √(‖(x + y • ee i k) i - c‖ ^ 2 + e)) (2 * inner ℝ ((x + 0 • ee i k) i - c) (EuclideanSpace.single k 1) / (2 * √(‖(x + 0 • ee i k) i - c‖ ^ 2 + e))) 0
  have d := ((EuclideanSpace.proj k : Space →L[ℝ] ℝ).hasFDerivAt.comp_hasDerivAt 0 a).div (b.fun_mul (b.const_add 1)) (by positivity)
  refine d.congr_deriv ?_
  have p := srp h (x i-c)
  --> p : 0 < sr e (x i - c)  ⊢ (long)
  simp [df,sr,EuclideanSpace.inner_single_right]
  unfold sr at p
  --> p : 0 < √(‖x i - c‖ ^ 2 + e)  ⊢ (long)
  generalize √(‖x i-c‖^2+e)=s at *
  --> s : ℝ;  p : 0 < s
  --> ⊢ (s * (1 + s) - ((x i).ofLp k - c.ofLp k) * (2 * ((x i).ofLp k - c.ofLp k) / (2 * s) * (1 + s) + s * (2 * ((x i).ofLp k - c.ofLp k) / (2 * s)))) / (s * (1 + s)) ^ 2 = (1 + s)⁻¹ * s⁻¹ - ((x i).ofLp k - c.ofLp k) ^ 2 * ((1 + 2 * s) / (s ^ 3 * (1 + s) ^ 2))
  field_simp; /-> ⊢ s ^ 2 * (1 + s) - ((x i).ofLp k - c.ofLp k) ^ 2 * (1 + s + s) = s ^ 2 * (1 + s) - ((x i).ofLp k - c.ofLp k) ^ 2 * (1 + s * 2) -/ ring
lemma divb {e} (h : 0<e) (z) : 2*(1/sr e z)-3*(1/(1+sr e z)) ≤ ∑ k, df e z k := by
  have p := srp h z
  --> p : 0 < sr e z
  have q := srl h z
  --> q : ‖z‖ ≤ sr e z
  simp only [df,Finset.sum_sub_distrib,← Finset.sum_mul,← EuclideanSpace.real_norm_sq_eq]
  --> ⊢ … ≤ ∑ x, 1 / (sr e z * (1 + sr e z)) - ‖z‖ ^ 2 * ((1 + 2 * sr e z) / (sr e z ^ 3 * (1 + sr e z) ^ 2))
  grw [q]
  --> ⊢ … ≤ ∑ x, 1 / (sr e z * (1 + sr e z)) - sr e z ^ 2 * …
  rw [Fin.sum_univ_three]; field_simp; /-> ⊢ (1 + sr e z) * (2 * (1 + sr e z) - sr e z * 3) ≤ (1 + sr e z) * (1 + 1 + 1) - (1 + 2 * sr e z) -/ nlinarith
lemma field {e} (h : 0<e) (z : Space) : 2*∑ a, ZZ a*(1/sr e (z-RR a)) ≤ 64+∑ k, ((∑ a, ZZ a*df e (z-RR a) k)-(∑ a, ZZ a*bf e (z-RR a) k)^2) := by
  let s (a) := sr e (z-RR a)
  have p (a) : 0<s a := srp h _
  have pr (a b) (d : ℝ) (d0 : 0<d) (hd : d ≤ RR a 0-RR b 0) : 1/(1+s a)+1/(1+s b) ≤ 1+1/(1+d) := by
    have q (a) : |z 0-RR a 0| ≤ s a := (PiLp.norm_apply_le (z-RR a) 0).trans (srl h _)
    have u : d ≤ s a+s b := by linarith [(abs_le.1 (q a)).1,(abs_le.1 (q b)).2]
    have pa := p a; have pb := p b
    --> pa : 0 < s a;  pb : 0 < s b
    trans 1+1/(1+(s a+s b))
    --> ⊢ 1 / (1 + s a) + 1 / (1 + s b) ≤ 1 + 1 / (1 + (s a + s b))
    · field_simp; /-> ⊢ (1 + s b + (1 + s a)) * (1 + (s a + s b)) ≤ (1 + s a) * (1 + s b) * (1 + (s a + s b) + 1) -/ nlinarith [mul_pos pa pb,mul_pos (mul_pos pa pb) (add_pos pa pb)]
    --> ⊢ 1 + 1 / (1 + (s a + s b)) ≤ 1 + 1 / (1 + d)
    · gcongr
  have T : ∑ a, ZZ a*(1/(1+s a)) ≤ 6.63 := by
    have a := pr 1 0 3.695 (by norm_num) (by simp [RR]; /-> ⊢ 3.695 ≤ 1.699 + 1.996 -/ norm_num)
    --> a : 1 / (1 + s 1) + 1 / (1 + s 0) ≤ 1 + 1 / (1 + 3.695)
    have b := pr 3 1 2.248 (by norm_num) (by simp [RR]; /-> ⊢ 2.248 ≤ 3.947 - 1.699 -/ norm_num)
    --> b : 1 / (1 + s 3) + 1 / (1 + s 1) ≤ 1 + 1 / (1 + 2.248)
    have c := pr 1 2 6.159 (by norm_num) (by simp [RR]; /-> ⊢ 6.159 ≤ 1.699 + 4.46 -/ norm_num)
    --> c : 1 / (1 + s 1) + 1 / (1 + s 2) ≤ 1 + 1 / (1 + 6.159)
    have d := pr 3 2 8.407 (by norm_num) (by simp [RR]; /-> ⊢ 8.407 ≤ 3.947 + 4.46 -/ norm_num)
    --> d : 1 / (1 + s 3) + 1 / (1 + s 2) ≤ 1 + 1 / (1 + 8.407)
    simp [Fin.sum_univ_four,ZZ]; norm_num at a b c d; /-> a : (1 + s 1)⁻¹ + (1 + s 0)⁻¹ ≤ 1139 / 939;  b : (1 + s 3)⁻¹ + (1 + s 1)⁻¹ ≤ 531 / 406;  c : (1 + s 1)⁻¹ + (1 + s 2)⁻¹ ≤ 8159 / 7159;  d : (1 + s 3)⁻¹ + (1 + s 2)⁻¹ ≤ 10407 / 9407  ⊢ 4 * (1 + s 0)⁻¹ + 5 * (1 + s 1)⁻¹ + (1 + s 2)⁻¹ + (1 + s 3)⁻¹ ≤ 6.63 -/ linarith
  have N : ‖∑ a, (ZZ a/(s a*(1+s a))) • (z-RR a)‖ ≤ 6.63 := by
    refine (norm_sum_le_of_le _ fun a _ => ?_).trans T
    --> a : Fin 4;  x✝ : a ∈ Finset.univ
    --> ⊢ ‖(ZZ a / (s a * (1 + s a))) • (z - RR a)‖ ≤ ZZ a * (1 / (1 + s a))
    have := p a; have := Zp a
    --> this✝ : 0 < s a;  this : 0 ≤ ZZ a
    rw [norm_smul,Real.norm_of_nonneg (by positivity)]
    --> ⊢ ZZ a / (s a * (1 + s a)) * ‖z - RR a‖ ≤ ZZ a * (1 / (1 + s a))
    grw [show ‖z-RR a‖ ≤ s a from srl h _]
    --> ⊢ ZZ a / (s a * (1 + s a)) * s a ≤ ZZ a * (1 / (1 + s a))
    apply le_of_eq; /-> ⊢ ZZ a / (s a * (1 + s a)) * s a = ZZ a * (1 / (1 + s a)) -/ field_simp
  have M : ∑ k, (∑ a, ZZ a*bf e (z-RR a) k)^2 ≤ 6.63^2 := by
    refine le_trans (le_of_eq ?_) (pow_le_pow_left₀ (norm_nonneg _) N 2)
    --> ⊢ ∑ k, (∑ a, ZZ a * bf e (z - RR a) k) ^ 2 = ‖∑ a, (ZZ a / (s a * (1 + s a))) • (z - RR a)‖ ^ 2
    rw [EuclideanSpace.real_norm_sq_eq]; congr! 2
    --> x✝ : Fin 3;  a✝ : x✝ ∈ Finset.univ
    --> ⊢ ∑ a, ZZ a * bf e (z - RR a) x✝ = (∑ a, (ZZ a / (s a * (1 + s a))) • (z - RR a)).ofLp x✝
    simp only [Fin.sum_univ_four,bf,s,PiLp.add_apply,PiLp.smul_apply,smul_eq_mul]; ring
  have D (a) := divb h (z-RR a)
  --> D : ∀ (a : Fin 4), 2 * (1 / sr e (z - RR a)) - 3 * (1 / (1 + sr e (z - RR a))) ≤ ∑ k, df e (z - RR a) k
  rw [Finset.sum_sub_distrib]; grw [M]
  --> ⊢ 2 * ∑ a, ZZ a * (1 / sr e (z - RR a)) ≤ 64 + (∑ x, ∑ a, ZZ a * df e (z - RR a) x - 6.63 ^ 2)
  simp [Fin.sum_univ_four,Fin.sum_univ_three,ZZ,s] at D T ⊢
  --> D : ∀ (a : Fin 4), 2 * (sr e (z - RR a))⁻¹ ≤ df e (z - RR a) 0 + df e (z - RR a) 1 + df e (z - RR a) 2 + 3 * (1 + sr e (z - RR a))⁻¹
  --> T : 4 * (1 + sr e (z - RR 0))⁻¹ + 5 * (1 + sr e (z - RR 1))⁻¹ + (1 + sr e (z - RR 2))⁻¹ + (1 + sr e (z - RR 3))⁻¹ ≤ 6.63
  --> ⊢ 2 * (4 * (sr e (z - RR 0))⁻¹ + 5 * (sr e (z - RR 1))⁻¹ + (sr e (z - RR 2))⁻¹ + (sr e (z - RR 3))⁻¹) ≤ 64 + (4 * df e (z - RR 0) 0 + 5 * df e (z - RR 1) 0 + df e (z - RR 2) 0 + df e (z - RR 3) 0 + (4 * df e (z - RR 0) 1 + 5 * df e (z - RR 1) 1 + df e (z - RR 2) 1 + df e (z - RR 3) 1) + (4 * df e (z - RR 0) 2 + 5 * df e (z - RR 1) 2 + df e (z - RR 2) 2 + df e (z - RR 3) 2) - 6.63 ^ 2)
  linarith [D 0,D 1,D 2,D 3]
lemma ird {f} (h : Sm f) (c : HasCompactSupport f) (e) : Integrable fun x => rd (f x) (fderiv ℝ f x e) := by
  have := h.continuous
  --> this : Continuous f
  have := h.continuous_fderiv (by simp)
  --> this : Continuous (fderiv ℝ f)
  have d : Continuous fun x => fderiv ℝ f x e := by fun_prop
  refine (isq d (c.fderiv_apply ℝ e)).mono' (Measurable.aestronglyMeasurable (by unfold rd; fun_prop)) (.of_forall fun x => ?_)
  --> x : X  ⊢ ‖rd (f x) ((fderiv ℝ f x) e)‖ ≤ ‖(fderiv ℝ f x) e‖ ^ 2
  generalize f x=z; generalize fderiv ℝ f x e=w
  --> z w : ℂ  ⊢ ‖rd z w‖ ≤ ‖w‖ ^ 2
  rw [rd,Real.norm_of_nonneg (by positivity)]
  --> ⊢ (z.re * w.re + z.im * w.im) ^ 2 / ‖z‖ ^ 2 ≤ ‖w‖ ^ 2
  apply div_le_of_le_mul₀ (by positivity) (by positivity)
  --> ⊢ (z.re * w.re + z.im * w.im) ^ 2 ≤ ‖w‖ ^ 2 * ‖z‖ ^ 2
  simp only [nsq]; /-> ⊢ (z.re * w.re + z.im * w.im) ^ 2 ≤ (w.re ^ 2 + w.im ^ 2) * (z.re ^ 2 + z.im ^ 2) -/ nlinarith [sq_nonneg (z.re*w.im-z.im*w.re)]
lemma ibp {f} (h : Sm f) (c : HasCompactSupport f) {e} {b d : X → ℝ} (cb : Continuous b) (cd : Continuous d) (l : ∀ x, HasLineDerivAt ℝ b (d x) x e) : ∫ x, (d x-b x^2)*‖f x‖^2 ≤ ∫ x, rd (f x) (fderiv ℝ f x e) := by
  have cf := h.continuous
  --> cf : Continuous f
  have := h.continuous_fderiv (by simp)
  --> this : Continuous (fderiv ℝ f)
  let r (x) := 2*inner ℝ (f x) (fderiv ℝ f x e)
  have dr (x) : HasLineDerivAt ℝ (fun x => ‖f x‖^2) (r x) x e := by
    refine HasDerivAt.congr_deriv ((h.differentiable (by simp) x).hasFDerivAt.norm_sq.hasLineDerivAt e) ?_
    --> ⊢ (2 • (innerSL ℝ) (f x) ∘SL fderiv ℝ f x) e = r x
    simp [r]; /-> ⊢ 2 * (((fderiv ℝ f x) e).re * (f x).re) + 2 * (((fderiv ℝ f x) e).im * (f x).im) = 2 * (((fderiv ℝ f x) e).re * (f x).re + ((fderiv ℝ f x) e).im * (f x).im) -/ ring
  have i : Integrable fun x => b x*r x := Continuous.integrable_of_hasCompactSupport (by fun_prop) (c.mono (by intro x; contrapose; /-> x : X  ⊢ x ∉ Function.support f → x ∉ Function.support fun x => b x * r x -/ simp +contextual [r]))
  have j := imul cd.locallyIntegrable cf c
  --> j : Integrable (fun x => d x * ‖f x‖ ^ 2) volume
  have k := imul (V:=fun x => b x^2) (cb.pow 2).locallyIntegrable cf c
  --> k : Integrable (fun x => b x ^ 2 * ‖f x‖ ^ 2) volume
  have E : ∫ x, b x*r x = -∫ x, d x*‖f x‖^2 := integral_bilinear_hasLineDerivAt_right_eq_neg_left_of_integrable (B:=ContinuousLinearMap.mul ℝ ℝ) j i (imul cb.locallyIntegrable cf c) (fun x _ => l x) (fun x _ => dr x)
  have P : 0 ≤ ∫ x, b x*r x+b x^2*‖f x‖^2+rd (f x) (fderiv ℝ f x e) := by
    refine integral_nonneg fun x => ?_
    --> x : X  ⊢ 0 x ≤ b x * r x + b x ^ 2 * ‖f x‖ ^ 2 + rd (f x) ((fderiv ℝ f x) e)
    simp only [r,rd,Pi.zero_apply]
    --> ⊢ 0 ≤ b x * (2 * inner ℝ (f x) ((fderiv ℝ f x) e)) + b x ^ 2 * ‖f x‖ ^ 2 + ((f x).re * ((fderiv ℝ f x) e).re + (f x).im * ((fderiv ℝ f x) e).im) ^ 2 / ‖f x‖ ^ 2
    generalize f x=z; generalize fderiv ℝ f x e=w
    --> z w : ℂ
    --> ⊢ 0 ≤ b x * (2 * inner ℝ z w) + b x ^ 2 * ‖z‖ ^ 2 + (z.re * w.re + z.im * w.im) ^ 2 / ‖z‖ ^ 2
    by_cases q : z=0
    --> q : z = 0
    · simp [q]
    --> q : ¬z = 0
    rw [show z.re*w.re+z.im*w.im=inner ℝ z w by simp; /-> ⊢ z.re * w.re + z.im * w.im = w.re * z.re + w.im * z.im -/ ring]
    --> ⊢ 0 ≤ b x * (2 * inner ℝ z w) + b x ^ 2 * ‖z‖ ^ 2 + inner ℝ z w ^ 2 / ‖z‖ ^ 2
    have := norm_pos_iff.2 q
    --> this : 0 < ‖z‖
    field_simp; /-> ⊢ 0 * ‖z‖ ^ 2 ≤ b x * ‖z‖ ^ 2 * (2 * inner ℝ z w + b x * ‖z‖ ^ 2) + inner ℝ z w ^ 2 -/ nlinarith [sq_nonneg (b x*‖z‖^2+inner ℝ z w)]
  rw [integral_add (i.fun_add k) (ird h c e),integral_add i k] at P
  --> P : 0 ≤ ((∫ (a : X), b a * r a) + ∫ (a : X), b a ^ 2 * ‖f a‖ ^ 2) + ∫ (a : X), rd (f a) ((fderiv ℝ f a) e)
  simp only [sub_mul]; rw [integral_sub j k]; /-> ⊢ (∫ (a : X), d a * ‖f a‖ ^ 2) - ∫ (a : X), b a ^ 2 * ‖f a‖ ^ 2 ≤ ∫ (x : X), rd (f x) ((fderiv ℝ f x) e) -/ linarith
lemma hardy {f} (h : Sm f) (c : HasCompactSupport f) (n : ∫ x, ‖f x‖^2=1) (i) : ∫ x, att i x*‖f x‖^2 ≤ 32+∫ x, ∑ k, rd (f x) (fderiv ℝ f x (ee i k))/2 := by
  have I {V : X → ℝ} (v : Continuous V) := imul v.locallyIntegrable h.continuous c
  --> I : ∀ {V : X → ℝ}, Continuous V → Integrable (fun x => V x * ‖f x‖ ^ 2) volume
  let u (e) (x : X) := (∑ a, ZZ a*(1/sr e (x i-RR a)))*‖f x‖^2
  have iu (e) (p : 0<e) : Integrable (u e) := I (by unfold sr; /-> e : ℝ;  p : 0 < e  ⊢ Continuous fun x => ∑ a, ZZ a * (1 / √(‖x i - RR a‖ ^ 2 + e)) -/ fun_prop (disch := intro x; /-> i : Fin 4;  a✝ : i ∈ Finset.univ;  x : X  ⊢ √(‖x i✝ - RR i‖ ^ 2 + e) ≠ 0 -/ positivity))
  have ae : ∀ᵐ x : X, ∀ a, 0<‖x i-RR a‖ := ae_all_iff.2 fun a => (Measure.ae_eval_ne (fun _ => volume) i (RR a)).mono fun x h => norm_pos_iff.2 (sub_ne_zero.2 h)
  refine le_of_tendsto (tendsto_integral_filter_of_dominated_convergence (l:=𝓝[>] (0:ℝ)) (F:=u) _ (eventually_nhdsWithin_of_forall fun e p => (iu e p).1) (eventually_nhdsWithin_of_forall fun e p => ?_) (imul (liatt i) h.continuous c) ?_) (eventually_nhdsWithin_of_forall fun e p => ?_)
  --> e : ℝ;  p : e ∈ Set.Ioi 0  ⊢ ∀ᵐ (a : X), ‖u e a‖ ≤ att i a * ‖f a‖ ^ 2
  · filter_upwards [ae] with x hx
    --> x : X;  hx : ∀ (a : Fin 4), 0 < ‖x i - RR a‖  ⊢ ‖u e x‖ ≤ att i x * ‖f x‖ ^ 2
    refine norm_mul_le_of_le (norm_sum_le_of_le _ fun a _ => norm_mul_le_of_le (Real.norm_of_nonneg (Zp a)).le ?_) (by simp)
    --> a : Fin 4;  x✝ : a ∈ Finset.univ  ⊢ ‖1 / sr e (x i - RR a)‖ ≤ 1 / ‖x i - RR a‖
    rw [Real.norm_of_nonneg (one_div_pos.2 (srp p _)).le]
    --> ⊢ 1 / sr e (x i - RR a) ≤ 1 / ‖x i - RR a‖
    exact one_div_le_one_div_of_le (hx a) (srl p _)
  --> ⊢ ∀ᵐ (a : X), Tendsto (fun n => u n a) (𝓝[>] 0) (𝓝 (att i a * ‖f a‖ ^ 2))
  · filter_upwards [ae] with x hx
    --> x : X;  hx : ∀ (a : Fin 4), 0 < ‖x i - RR a‖
    --> ⊢ Tendsto (fun n => u n x) (𝓝[>] 0) (𝓝 (att i x * ‖f x‖ ^ 2))
    refine (tendsto_finset_sum _ fun a _ => (tendsto_const_nhds.div ?_ (hx a).ne').const_mul _).mul_const _
    --> a : Fin 4;  x✝ : a ∈ Finset.univ  ⊢ Tendsto (fun n => sr n (x i - RR a)) (𝓝[>] 0) (𝓝 ‖x i - RR a‖)
    exact (Continuous.tendsto' (by unfold sr; fun_prop) 0 _ (by simp [sr])).mono_left nhdsWithin_le_nhds
  --> e : ℝ;  p : e ∈ Set.Ioi 0
  --> ⊢ ∫ (a : X), u e a ≤ 32 + ∫ (x : X), ∑ k, rd (f x) ((fderiv ℝ f x) (ee i k)) / 2
  · have cb (k) : Continuous fun x : X => ∑ a, ZZ a*bf e (x i-RR a) k := continuous_finset_sum _ fun a _ => continuous_const.mul ((cbf p k).1.comp (by fun_prop))
    have cd (k) : Continuous fun x : X => ∑ a, ZZ a*df e (x i-RR a) k := continuous_finset_sum _ fun a _ => continuous_const.mul ((cbf p k).2.comp (by fun_prop))
    have q (k) := ibp h c (e:=ee i k) (cb k) (cd k) fun x => HasDerivAt.fun_sum fun a _ => HasDerivAt.const_mul _ (dbf p _ i k x)
    --> q : ∀ (k : Fin 3), ∫ (x : X), (∑ a, ZZ a * df e (x i - RR a) k - (∑ a, ZZ a * bf e (x i - RR a) k) ^ 2) * ‖f x‖ ^ 2 ≤ ∫ (x : X), rd (f x) ((fderiv ℝ f x) (ee i k))
    have j (k) := I ((cd k).fun_sub ((cb k).fun_pow 2))
    --> j : ∀ (k : Fin 3), Integrable (fun x => (∑ a, ZZ a * df e (x i - RR a) k - (∑ a, ZZ a * bf e (x i - RR a) k) ^ 2) * ‖f x‖ ^ 2) volume
    have l := (isq h.continuous c).const_mul 64
    --> l : Integrable (fun x => 64 * ‖f x‖ ^ 2) volume
    have m := integral_mono ((iu e p).const_mul 2) (l.fun_add (isum j)) fun x => by
      --> x : X
      --> ⊢ 2 * u e x ≤ 64 * ‖f x‖ ^ 2 + ∑ i_1, (∑ a, ZZ a * df e (x i - RR a) i_1 - (∑ a, ZZ a * bf e (x i - RR a) i_1) ^ 2) * ‖f x‖ ^ 2
      simp only [u,← Finset.sum_mul,← add_mul]; rw [← mul_assoc]
      --> ⊢ (2 * ∑ a, ZZ a * (1 / sr e (x i - RR a))) * ‖f x‖ ^ 2 ≤ (64 + ∑ i_1, …) * ‖f x‖ ^ 2
      exact mul_le_mul_of_nonneg_right (field p _) (sq_nonneg _)
    --> m : ∫ (x : X), 2 * u e x ≤ ∫ (x : X), 64 * ‖f x‖ ^ 2 + ∑ i_1, (∑ a, ZZ a * df e (x i - RR a) i_1 - (∑ a, ZZ a * bf e (x i - RR a) i_1) ^ 2) * ‖f x‖ ^ 2
    rw [integral_add l (isum j),esum j,integral_const_mul,integral_const_mul,n,Fin.sum_univ_three] at m
    --> m : 2 * ∫ (a : X), u e a ≤ 64 * 1 + (((∫ (x : X), (∑ a, ZZ a * df e (x i - RR a) 0 - (∑ a, ZZ a * bf e (x i - RR a) 0) ^ 2) * ‖f x‖ ^ 2) + ∫ (x : X), (∑ a, ZZ a * df e (x i - RR a) 1 - (∑ a, ZZ a * bf e (x i - RR a) 1) ^ 2) * ‖f x‖ ^ 2) + ∫ (x : X), (∑ a, ZZ a * df e (x i - RR a) 2 - (∑ a, ZZ a * bf e (x i - RR a) 2) ^ 2) * ‖f x‖ ^ 2)
    rw [esum fun k => (ird h c _).div_const 2]
    --> ⊢ ∫ (a : X), u e a ≤ 32 + ∑ i_1, ∫ (x : X), rd (f x) ((fderiv ℝ f x) (ee i i_1)) / 2
    simp only [integral_div,Fin.sum_univ_three]
    --> ⊢ ∫ (a : X), u e a ≤ 32 + ((∫ (a : X), rd (f a) ((fderiv ℝ f a) (ee i 0))) / 2 + (∫ (a : X), rd (f a) ((fderiv ℝ f a) (ee i 1))) / 2 + (∫ (a : X), rd (f a) ((fderiv ℝ f a) (ee i 2))) / 2)
    linarith [q 0,q 1,q 2]
lemma irad {f} (h : Sm f) (c : HasCompactSupport f) : Integrable (rad f) := isum fun _ => isum fun _ => (ird h c _).div_const 2
lemma stab (B) {f} (h : Sm f) (c : HasCompactSupport f) (n : ∫ x, ‖f x‖^2=1) : (∫ x, kin B f x-rad f x)+Vn-320 ≤ ∫ x, den B f x := by
  have a (i) := imul (liatt i) h.continuous c
  --> a : ∀ (i : Fin 10), Integrable (fun x => att i x * ‖f x‖ ^ 2) volume
  have p := imul lipot h.continuous c
  --> p : Integrable (fun x => Mo.potential x * ‖f x‖ ^ 2) volume
  have m := integral_mono ((isq h.continuous c).const_mul Vn) (p.fun_add (isum a)) fun x => by
    --> x : X  ⊢ Vn * ‖f x‖ ^ 2 ≤ Mo.potential x * ‖f x‖ ^ 2 + ∑ i, att i x * ‖f x‖ ^ 2
    have : 0 ≤ rep x*‖f x‖^2 := by unfold rep; /-> ⊢ 0 ≤ (∑ i, ∑ j < i, 1 / ‖x i - x j‖) * ‖f x‖ ^ 2 -/ positivity
    simp only [pot,← Finset.sum_mul]; /-> ⊢ Vn * ‖f x‖ ^ 2 ≤ (rep x - ∑ i, att i x + Vn) * ‖f x‖ ^ 2 + (∑ i, att i x) * ‖f x‖ ^ 2 -/ linarith
  --> m : ∫ (x : X), Vn * ‖f x‖ ^ 2 ≤ ∫ (x : X), Mo.potential x * ‖f x‖ ^ 2 + ∑ i, att i x * ‖f x‖ ^ 2
  rw [integral_add p (isum a),esum a,integral_const_mul,n] at m
  --> m : Vn * 1 ≤ (∫ (a : X), Mo.potential a * ‖f a‖ ^ 2) + ∑ i, ∫ (x : X), att i x * ‖f x‖ ^ 2
  have q := Finset.sum_le_sum (s:=.univ) fun i _ => hardy h c n i
  --> q : ∑ i, ∫ (x : X), att i x * ‖f x‖ ^ 2 ≤ ∑ i, (32 + ∫ (x : X), ∑ k, rd (f x) ((fderiv ℝ f x) (ee i k)) / 2)
  rw [Finset.sum_add_distrib,← esum fun i => isum fun k => (ird h c (ee i k)).div_const 2] at q
  --> q : ∑ i, ∫ (x : X), att i x * ‖f x‖ ^ 2 ≤ ∑ x, 32 + ∫ (x : X), ∑ i, ∑ i_1, rd (f x) ((fderiv ℝ f x) (ee i i_1)) / 2
  unfold den
  --> ⊢ (∫ (x : X), kin B f x - rad f x) + Vn - 320 ≤ ∫ (x : X), kin B f x + Mo.potential x * ‖f x‖ ^ 2
  rw [integral_sub (ikin B h c) (irad h c),integral_add (ikin B h c) p]
  --> ⊢ ((∫ (a : X), kin B f a) - ∫ (a : X), rad f a) + Vn - 320 ≤ (∫ (a : X), kin B f a) + ∫ (a : X), Mo.potential a * ‖f a‖ ^ 2
  unfold rad; norm_num at q; /-> q : ∑ i, ∫ (x : X), att i x * ‖f x‖ ^ 2 ≤ 320 + ∫ (x : X), ∑ i, ∑ i_1, rd (f x) ((fderiv ℝ f x) (ee i i_1)) / 2  ⊢ ((∫ (a : X), kin B f a) - ∫ (a : X), ∑ i, ∑ k, rd (f a) ((fderiv ℝ f a) (ee i k)) / 2) + Vn - 320 ≤ … -/ linarith
lemma cur (z w : ℂ) (A m η : ℝ) (h : 0<η) : ‖w+Complex.I*(A+m:ℝ)*z‖^2 ≤ ‖w+Complex.I*A*z‖^2+η*(‖w+Complex.I*A*z‖^2-rd z w)+(1+1/η)*m^2*‖z‖^2 := by
  by_cases q : z=0
  --> q : z = 0
  · simp [q,rd]; /-> ⊢ 0 ≤ η * ‖w‖ ^ 2 -/ positivity
  --> q : ¬z = 0
  have := norm_pos_iff.2 q
  --> this : 0 < ‖z‖
  have p : 0 ≤ (η*(z.re*w.im-z.im*w.re+A*‖z‖^2)-m*‖z‖^2)^2 := sq_nonneg _
  unfold rd; field_simp
  --> ⊢ ‖w + Complex.I * ↑(A + m) * z‖ ^ 2 * η * ‖z‖ ^ 2 ≤ η * (‖w + Complex.I * z * ↑A‖ ^ 2 * ‖z‖ ^ 2 + η * (‖w + Complex.I * z * ↑A‖ ^ 2 * ‖z‖ ^ 2 - (z.re * w.re + z.im * w.im) ^ 2)) + m ^ 2 * ‖z‖ ^ 4 * (η + 1)
  simp [nsq] at p ⊢
  --> p : 0 ≤ (η * (z.re * w.im - z.im * w.re + A * (z.re ^ 2 + z.im ^ 2)) - m * (z.re ^ 2 + z.im ^ 2)) ^ 2
  --> ⊢ ((w.re + -((A + m) * z.im)) ^ 2 + (w.im + (A + m) * z.re) ^ 2) * η * (z.re ^ 2 + z.im ^ 2) ≤ η * (((w.re + -(z.im * A)) ^ 2 + (w.im + z.re * A) ^ 2) * (z.re ^ 2 + z.im ^ 2) + η * (((w.re + -(z.im * A)) ^ 2 + (w.im + z.re * A) ^ 2) * (z.re ^ 2 + z.im ^ 2) - (z.re * w.re + z.im * w.im) ^ 2)) + m ^ 2 * ‖z‖ ^ 4 * (η + 1)
  try rw [show ‖z‖^4=(‖z‖^2)^2 by ring,nsq]
  --> ⊢ … ≤ … + m ^ 2 * (z.re ^ 2 + z.im ^ 2) ^ 2 * (η + 1)
  linarith
lemma radle (B f x) : rad f x ≤ kin B f x := by
  unfold rad kin; gcongr with i _ k
  --> i : Fin 10;  a✝¹ : i ∈ Finset.univ;  k : Fin 3;  a✝ : k ∈ Finset.univ
  --> ⊢ rd (f x) ((fderiv ℝ f x) (ee i k)) ≤ ‖(fderiv ℝ f x) (ee i k) + Complex.I * ↑((AA B (x i)).ofLp k) * f x‖ ^ 2
  generalize f x=z; generalize fderiv ℝ f x _=w; generalize AA B (x i) k=A
  --> z w : ℂ;  A : ℝ  ⊢ rd z w ≤ ‖w + Complex.I * ↑A * z‖ ^ 2
  apply div_le_of_le_mul₀ (by positivity) (by positivity)
  --> ⊢ (z.re * w.re + z.im * w.im) ^ 2 ≤ ‖w + Complex.I * ↑A * z‖ ^ 2 * ‖z‖ ^ 2
  simp [nsq]; /-> ⊢ (z.re * w.re + z.im * w.im) ^ 2 ≤ ((w.re + -(A * z.im)) ^ 2 + (w.im + A * z.re) ^ 2) * (z.re ^ 2 + z.im ^ 2) -/ linarith [sq_nonneg (z.re*w.im-z.im*w.re+A*(z.re^2+z.im^2))]
def ES (B) := {E | ∃ f, Sm f ∧ HasCompactSupport f ∧ Anti f ∧ ∫ x, ‖f x‖^2=1 ∧ E=∫ x, den B f x}
def GS := Mo.energy '' {f | Mo.IsState f}
lemma anti_iff (f) : Anti f ↔ Pauli 5 (fun x => (f x).re) ∧ Pauli 5 (fun x => (f x).im) := by
  simp only [Anti,Pauli,Complex.ext_iff,forall_and,Complex.neg_re,Complex.neg_im]
lemma quant : quantity=sInf (ES 0.017)-sInf GS := by
  unfold quantity energyInField
  --> ⊢ ((molecule 10 5 nuclei).magneticEnergy fun r => !₂[-17e-3 * r.ofLp 1 / 2, 17e-3 * r.ofLp 0 / 2, 0]) + 17e-3 * (↑5 - ↑10 / 2) - (molecule 10 5 nuclei).groundEnergy = sInf (ES 17e-3) - sInf GS
  rw [show ((5:ℕ):ℝ)-(10:ℕ)/2=0 by norm_num,mul_zero,add_zero]
  --> ⊢ … - (molecule 10 5 nuclei).groundEnergy = sInf (ES 17e-3) - sInf GS
  congr 1
  --> ⊢ … = sInf (ES 17e-3)
  simp only [Particles.magneticEnergy,ES,anti_iff,and_assoc,den,kin,Mo,molecule,mul_one,AA,ee]
lemma bES (B) : BddBelow (ES B) := by
  use Vn-320
  --> ⊢ Vn - 320 ∈ lowerBounds (ES B)
  rintro _ ⟨f,h,c,a,n,rfl⟩
  --> f : X → ℂ;  h : Sm f;  c : HasCompactSupport f;  a : Anti f;  n : ∫ (x : X), ‖f x‖ ^ 2 = 1
  --> ⊢ Vn - 320 ≤ ∫ (x : X), den B f x
  have : 0 ≤ ∫ x, kin B f x-rad f x := integral_nonneg fun x => sub_nonneg.2 (radle ..)
  linarith [stab B h c n]
lemma dre {f : X → ℝ} (h : ContDiff ℝ (⊤:ℕ∞) f) (x e) : fderiv ℝ (fun x => (f x:ℂ)) x e = (fderiv ℝ f x e:ℝ) :=
  congrArg (· e) (Complex.ofRealCLM.hasFDerivAt.comp x (h.differentiable (by simp) x).hasFDerivAt).fderiv
lemma ere {f : X → ℝ} (h : ContDiff ℝ (⊤:ℕ∞) f) : Mo.energy f=∫ x, den 0 (fun x => f x) x := by
  simp [Particles.energy,den,kin,kinetic,dre h,AA,Fin.sum_univ_three,ee,molecule]
lemma cst {f} (h : Mo.IsState f) : Sm (fun x => f x) ∧ HasCompactSupport (fun x => (f x:ℂ)) ∧ Anti (fun x => f x) ∧ ∫ x, ‖(f x:ℂ)‖^2=1 :=
  ⟨Complex.ofRealCLM.contDiff.comp h.1,h.2.1.comp_left Complex.ofReal_zero,(anti_iff _).2 ⟨h.2.2.1,by simp [Pauli]⟩,by simpa using h.2.2.2⟩
lemma bGS : BddBelow GS := (bES 0).mono (by
  --> ⊢ GS ⊆ ES 0
  rintro _ ⟨f,h,rfl⟩
  --> f : (Fin 10 → Space) → ℝ;  h : f ∈ {f | Mo.IsState f}  ⊢ Mo.energy f ∈ ES 0
  obtain ⟨a,b,c,d⟩ := cst h
  --> a : Sm fun x => ↑(f x);  b : HasCompactSupport fun x => ↑(f x);  c : Anti fun x => ↑(f x)
  --> d : ∫ (x : Fin 10 → Space), ‖↑(f x)‖ ^ 2 = 1
  exact ⟨_,a,b,c,d,ere h.1⟩)
lemma homog {B E f} (h : Sm f) (c : HasCompactSupport f) (H : ∀ t : ℝ, ∫ x, ‖t*f x‖^2=1 → E ≤ ∫ x, den B (fun x => t*f x) x) : E*∫ x, ‖f x‖^2 ≤ ∫ x, den B f x := by
  by_cases z : f=0
  --> z : f = 0
  · simp [z,den,kin]
  --> z : ¬f = 0
  obtain ⟨x,hx⟩ := Function.ne_iff.1 z
  --> x : X;  hx : f x ≠ 0 x
  have p : 0<∫ x, ‖f x‖^2 := (h.continuous.norm.fun_pow 2).integral_pos_of_hasCompactSupport_nonneg_nonzero (x:=x) (csq c) (fun _ => sq_nonneg _) (by simpa using hx)
  have d (t : ℝ) (x) : den B (fun x => t*f x) x=t^2*den B f x := by
    simp only [den,kin,fderiv_const_mul (h.differentiable (by simp) x),mul_add,Finset.mul_sum]
    --> ⊢ ∑ x_1, ∑ x_2, ‖(↑t • fderiv ℝ f x) (ee x_1 x_2) + Complex.I * ↑((AA B (x x_1)).ofLp x_2) * (↑t * f x)‖ ^ 2 / 2 + Mo.potential x * ‖↑t * f x‖ ^ 2 = ∑ x_1, ∑ i, t ^ 2 * (‖(fderiv ℝ f x) (ee x_1 i) + Complex.I * ↑((AA B (x x_1)).ofLp i) * f x‖ ^ 2 / 2) + t ^ 2 * (Mo.potential x * ‖f x‖ ^ 2)
    congr 1
    --> ⊢ ∑ x_1, ∑ x_2, ‖(↑t • fderiv ℝ f x) (ee x_1 x_2) + Complex.I * ↑((AA B (x x_1)).ofLp x_2) * (↑t * f x)‖ ^ 2 / 2 = ∑ x_1, ∑ i, t ^ 2 * (‖(fderiv ℝ f x) (ee x_1 i) + Complex.I * ↑((AA B (x x_1)).ofLp i) * f x‖ ^ 2 / 2)
    · refine Finset.sum_congr rfl fun i _ => Finset.sum_congr rfl fun k _ => ?_
      --> hx : f x✝² ≠ 0 x✝²;  i : Fin 10;  x✝¹ : i ∈ Finset.univ;  k : Fin 3;  x✝ : k ∈ Finset.univ
      --> ⊢ ‖(↑t • fderiv ℝ f x) (ee i k) + Complex.I * ↑((AA B (x i)).ofLp k) * (↑t * f x)‖ ^ 2 / 2 = t ^ 2 * (‖(fderiv ℝ f x) (ee i k) + Complex.I * ↑((AA B (x i)).ofLp k) * f x‖ ^ 2 / 2)
      simp [nsq]; /-> ⊢ ((t * ((fderiv ℝ f x) (ee i k)).re + -((AA B (x i)).ofLp k * (t * (f x).im))) ^ 2 + (t * ((fderiv ℝ f x) (ee i k)).im + (AA B (x i)).ofLp k * (t * (f x).re)) ^ 2) / 2 = t ^ 2 * (((((fderiv ℝ f x) (ee i k)).re + -((AA B (x i)).ofLp k * (f x).im)) ^ 2 + (((fderiv ℝ f x) (ee i k)).im + (AA B (x i)).ofLp k * (f x).re) ^ 2) / 2) -/ ring
    --> ⊢ Mo.potential x * ‖↑t * f x‖ ^ 2 = t ^ 2 * (Mo.potential x * ‖f x‖ ^ 2)
    · simp only [nsq]; simp; /-> ⊢ Mo.potential x * ((t * (f x).re) ^ 2 + (t * (f x).im) ^ 2) = t ^ 2 * (Mo.potential x * ((f x).re ^ 2 + (f x).im ^ 2)) -/ ring
  have := H (√(∫ x, ‖f x‖^2))⁻¹ (by simp [mul_pow,integral_const_mul,Real.sq_sqrt p.le,p.ne'])
  --> this : E ≤ ∫ (x : X), den B (fun x => ↑(√(∫ (x : X), ‖f x‖ ^ 2))⁻¹ * f x) x
  simp only [d,integral_const_mul,inv_pow,Real.sq_sqrt p.le] at this
  --> this : E ≤ (∫ (x : X), ‖f x‖ ^ 2)⁻¹ * ∫ (a : X), den B f a
  rwa [le_inv_mul_iff₀' p] at this
lemma lowB {E} (B) (H : ∀ e ∈ ES B, E ≤ e) : Low B E := fun f h c a => homog h c fun t n =>
  H _ ⟨_,contDiff_const.mul h,c.mul_left,fun i j p q x => by simp [a i j p q x],n,rfl⟩
lemma lowR {E} (H : ∀ e ∈ GS, E ≤ e) {f : X → ℝ} (h : ContDiff ℝ (⊤:ℕ∞) f) (c : HasCompactSupport f) (a : Pauli 5 f) : E*∫ x, ‖(f x:ℂ)‖^2 ≤ ∫ x, den 0 (fun x => f x) x := by
  refine homog (f:=fun x => f x) (Complex.ofRealCLM.contDiff.comp h) (c.comp_left Complex.ofReal_zero) fun t n => H _ ⟨fun x => t*f x,⟨contDiff_const.mul h,c.mul_left,fun i j p q x => by simp [a i j p q x],by simpa [mul_pow] using n⟩,?_⟩
  --> t : ℝ;  n : ∫ (x : X), ‖↑t * ↑(f x)‖ ^ 2 = 1
  --> ⊢ (Mo.energy fun x => t * f x) = ∫ (x : X), den 0 (fun x => ↑t * ↑(f x)) x
  rw [ere (contDiff_const.mul h)]; /-> ⊢ ∫ (x : X), den 0 (fun x => ↑(t * f x)) x = ∫ (x : X), den 0 (fun x => ↑t * ↑(f x)) x -/ simp
@[simp] lemma A0 (r k) : AA 0 r k=0 := by fin_cases k <;> simp [AA]
lemma low0 {E} (H : ∀ e ∈ GS, E ≤ e) : Low 0 E := by
  intro f h c a
  --> f : X → ℂ;  h : Sm f;  c : HasCompactSupport f;  a : Anti f
  --> ⊢ E * ∫ (x : X), ‖f x‖ ^ 2 ≤ ∫ (x : X), den 0 f x
  rw [anti_iff] at a
  --> a : (Pauli 5 fun x => (f x).re) ∧ Pauli 5 fun x => (f x).im
  let g (L : ℂ →L[ℝ] ℝ) (x) : ℂ := L (f x)
  have s (L) : Sm (g L) := (Complex.ofRealCLM.comp L).contDiff.comp h
  have k (L) : HasCompactSupport (g L) := c.comp_left (Complex.ofRealCLM.comp L).map_zero
  have d (L x e) : fderiv ℝ (g L) x e=(L (fderiv ℝ f x e):ℝ) := congrArg (· e) ((Complex.ofRealCLM.comp L).hasFDerivAt.comp x (h.differentiable (by simp) x).hasFDerivAt).fderiv
  have l (L : ℂ →L[ℝ] ℝ) (p : Pauli 5 (L ∘ f)) : E*∫ x, ‖g L x‖^2 ≤ ∫ x, den 0 (g L) x := lowR H (L.contDiff.comp h) (c.comp_left L.map_zero) p
  have := add_le_add (l Complex.reCLM a.1) (l Complex.imCLM a.2)
  --> this : (E * ∫ (x : X), ‖g Complex.reCLM x‖ ^ 2) + E * ∫ (x : X), ‖g Complex.imCLM x‖ ^ 2 ≤ (∫ (x : X), den 0 (g Complex.reCLM) x) + ∫ (x : X), den 0 (g Complex.imCLM) x
  rw [← mul_add,← integral_add (isq (s _).continuous (k _)) (isq (s _).continuous (k _)),← integral_add (iden 0 (s _) (k _)) (iden 0 (s _) (k _))] at this
  --> this : E * ∫ (a : X), ‖g Complex.reCLM a‖ ^ 2 + ‖g Complex.imCLM a‖ ^ 2 ≤ ∫ (a : X), den 0 (g Complex.reCLM) a + den 0 (g Complex.imCLM) a
  have e (x) : den 0 (g Complex.reCLM) x+den 0 (g Complex.imCLM) x=den 0 f x := by
    simp only [den,kin,d,nsq]; simp [g,add_div,Finset.sum_add_distrib]; /-> ⊢ ∑ x_1, ∑ x_2, ((fderiv ℝ f x) (ee x_1 x_2)).re ^ 2 / 2 + Mo.potential x * (f x).re ^ 2 + (∑ x_1, ∑ x_2, ((fderiv ℝ f x) (ee x_1 x_2)).im ^ 2 / 2 + Mo.potential x * (f x).im ^ 2) = ∑ x_1, ∑ x_2, ((fderiv ℝ f x) (ee x_1 x_2)).re ^ 2 / 2 + ∑ x_1, ∑ x_2, ((fderiv ℝ f x) (ee x_1 x_2)).im ^ 2 / 2 + Mo.potential x * ((f x).re ^ 2 + (f x).im ^ 2) -/ ring
  simp only [e] at this
  --> this : E * ∫ (a : X), ‖g Complex.reCLM a‖ ^ 2 + ‖g Complex.imCLM a‖ ^ 2 ≤ ∫ (a : X), den 0 f a
  simpa [g,nsq] using this
lemma gle (ne : GS.Nonempty) : sInf GS ≤ Vn := by
  obtain ⟨_,r,hr,-⟩ := ne
  --> w✝ : ℝ;  r : (Fin 10 → Space) → ℝ;  hr : r ∈ {f | Mo.IsState f}
  obtain ⟨f,h,c,a,n⟩ : ∃ f, Sm f ∧ HasCompactSupport f ∧ Anti f ∧ ∫ x, ‖f x‖^2=1 := ⟨_,cst hr⟩
  have T : Tendsto (fun t : ℝ => t^2*(∫ x, kin 0 f x)+t*(∫ x, rep x*‖f x‖^2)+Vn) (𝓝[>] 0) (𝓝 Vn) := (Continuous.tendsto' (by fun_prop) 0 _ (by simp)).mono_left nhdsWithin_le_nhds
  refine ge_of_tendsto T (eventually_nhdsWithin_of_forall fun t (p : 0<t) => ?_)
  --> t : ℝ;  p : 0 < t
  --> ⊢ sInf GS ≤ ((t ^ 2 * ∫ (x : X), kin 0 f x) + t * ∫ (x : X), rep x * ‖f x‖ ^ 2) + Vn
  have s : Sm fun x => f (t • x) := h.comp (contDiff_const_smul t)
  have k := c.comp_smul p.ne'
  --> k : HasCompactSupport fun x => f (t • x)
  have i := (ikin 0 h c).const_mul (t^2)
  --> i : Integrable (fun x => t ^ 2 * kin 0 f x) volume
  have j := (imul lirep h.continuous c).const_mul t
  --> j : Integrable (fun x => t * (rep x * ‖f x‖ ^ 2)) volume
  have l := (isq h.continuous c).const_mul Vn
  --> l : Integrable (fun x => Vn * ‖f x‖ ^ 2) volume
  let u (x) := t^2*kin 0 f x+t*(rep x*‖f x‖^2)+Vn*‖f x‖^2
  have iu : Integrable u := (i.add j).add l
  have m := (low0 (fun _ h => csInf_le bGS h) _ s k fun i j p q x => a i j p q (t • x)).trans (integral_mono (iden 0 s k) (iu.comp_smul p.ne') fun x => by
    --> x : X  ⊢ den 0 (fun x => f (t • x)) x ≤ u (t • x)
    have e : kin 0 (fun x => f (t • x)) x=t^2*kin 0 f (t • x) := by simp [kin,fderiv_comp_smul,mul_pow,Finset.mul_sum,mul_div_assoc]
    have r : rep x=t*rep (t • x) := by
      simp only [rep,Finset.mul_sum,Pi.smul_apply,← smul_sub,norm_smul,Real.norm_of_nonneg p.le]
      --> ⊢ ∑ i, ∑ j < i, 1 / ‖x i - x j‖ = ∑ x_1, ∑ i < x_1, t * (1 / (t * ‖x x_1 - x i‖))
      refine Finset.sum_congr rfl fun i _ => Finset.sum_congr rfl fun k _ => ?_
      --> i : Fin 10;  x✝¹ : i ∈ Finset.univ;  k : Fin 10;  x✝ : k ∈ Finset.Iio i
      --> ⊢ 1 / ‖x i - x k‖ = t * (1 / (t * ‖x i - x k‖))
      field_simp
    have : 0 ≤ ∑ i, att i x := Finset.sum_nonneg fun i _ => Finset.sum_nonneg fun a _ => mul_nonneg (Zp a) (by positivity)
    simp only [den,u,e,pot,r]; /-> ⊢ t ^ 2 * kin 0 f (t • x) + (t * rep (t • x) - ∑ i, att i x + Vn) * ‖f (t • x)‖ ^ 2 ≤ t ^ 2 * kin 0 f (t • x) + t * (rep (t • x) * ‖f (t • x)‖ ^ 2) + Vn * ‖f (t • x)‖ ^ 2 -/ linarith [mul_nonneg this (sq_nonneg ‖f (t • x)‖)])
  --> m : sInf GS * ∫ (x : X), ‖f (t • x)‖ ^ 2 ≤ ∫ (x : X), u (t • x)
  rw [Measure.integral_comp_smul volume u,Measure.integral_comp_smul volume (fun x => ‖f x‖^2)] at m
  --> m : sInf GS * |(t ^ Module.finrank ℝ X)⁻¹| • ∫ (x : X), ‖f x‖ ^ 2 ≤ |(t ^ Module.finrank ℝ X)⁻¹| • ∫ (x : X), u x
  simp only [u] at m
  --> m : … ≤ |(t ^ Module.finrank ℝ X)⁻¹| • ∫ (x : X), t ^ 2 * kin 0 f x + t * (rep x * ‖f x‖ ^ 2) + Vn * ‖f x‖ ^ 2
  rw [integral_add (i.fun_add j) l,integral_add i j] at m
  --> m : … ≤ |(t ^ Module.finrank ℝ X)⁻¹| • (((∫ (a : X), t ^ 2 * kin 0 f a) + ∫ (a : X), t * (rep a * ‖f a‖ ^ 2)) + ∫ (a : X), Vn * ‖f a‖ ^ 2)
  simp only [integral_const_mul,n,smul_eq_mul,mul_one] at m
  --> m : sInf GS * |(t ^ Module.finrank ℝ X)⁻¹| ≤ |(t ^ Module.finrank ℝ X)⁻¹| * (((t ^ 2 * ∫ (a : X), kin 0 f a) + t * ∫ (a : X), rep a * ‖f a‖ ^ 2) + Vn)
  rw [mul_comm] at m
  --> m : |(t ^ Module.finrank ℝ X)⁻¹| * sInf GS ≤ …
  exact le_of_mul_le_mul_left m (by positivity)
abbrev LL {E : Type} [PseudoEMetricSpace E] (f : X → E) := LocallyLipschitz f
lemma lsm {E : Type} [NormedAddCommGroup E] [NormedSpace ℝ E] {f : X → E} (h : ContDiff ℝ 1 f) : LL f := h.locallyLipschitz
lemma lmul {f g : X → ℂ} (a : LL f) (b : LL g) : LL fun x => f x*g x :=
  (contDiff_mul (𝕜:=ℝ) (𝔸:=ℂ) (n:=1)).locallyLipschitz.comp (a.prodMk b)
lemma lsum {ι} (s : Finset ι) (f : ι → X → ℂ) (h : ∀ i ∈ s, LL (f i)) : LL fun x => ∑ i ∈ s, f i x := by
  rw [← Finset.sum_fn]
  --> ⊢ LL (∑ c ∈ s, f c)
  exact Finset.sum_induction _ LL (fun _ _ a b => a.add b) (LocallyLipschitz.const 0) h
def Good (f : X → ℂ) := LL f ∧ ∀ (s : Equiv.Perm (Fin 10)) (x : X), f (x ∘ s)=f x
def Mom {ι} (s : Finset ι) (F : ι → X → ℂ) (x e : X) (a q : ℝ) := ∃ d : ι → ℂ, (∀ n, HasLineDerivAt ℝ (F n) (d n) x e) ∧ ∀ w z : ℂ, ∑ n ∈ s, ‖F n x*w+d n*z‖^2=‖w+Complex.I*a*z‖^2+q*‖z‖^2
lemma Mom.one {ι} {s : Finset ι} {F x e a q} (h : Mom s F x e a q) (z) : ∑ n ∈ s, ‖F n x*z‖^2=‖z‖^2 := by
  obtain ⟨d,_,h⟩ := h; /-> d : ι → ℂ;  left✝ : ∀ (n : ι), HasLineDerivAt ℝ (F n) (d n) x e;  h : ∀ (w z : ℂ), ∑ n ∈ s, ‖F n x * w + d n * z‖ ^ 2 = ‖w + Complex.I * ↑a * z‖ ^ 2 + q * ‖z‖ ^ 2 -/ simpa using h z 0
lemma Mom.mul {ι κ} {s : Finset ι} {t : Finset κ} {F G x e a q b r} (h : Mom s F x e a q) (g : Mom t G x e b r) : Mom (s ×ˢ t) (fun n x => F n.1 x*G n.2 x) x e (a+b) (q+r) := by
  have o := h.one
  --> o : ∀ (z : ℂ), ∑ n ∈ s, ‖F n x * z‖ ^ 2 = ‖z‖ ^ 2
  obtain ⟨d,hd,h⟩ := h; obtain ⟨c,hc,g⟩ := g
  --> d : ι → ℂ;  hd : ∀ (n : ι), HasLineDerivAt ℝ (F n) (d n) x e
  --> h : ∀ (w z : ℂ), ∑ n ∈ s, ‖F n x * w + d n * z‖ ^ 2 = ‖w + Complex.I * ↑a * z‖ ^ 2 + q * ‖z‖ ^ 2
  --> c : κ → ℂ;  hc : ∀ (n : κ), HasLineDerivAt ℝ (G n) (c n) x e
  --> g : ∀ (w z : ℂ), ∑ n ∈ t, ‖G n x * w + c n * z‖ ^ 2 = ‖w + Complex.I * ↑b * z‖ ^ 2 + r * ‖z‖ ^ 2
  refine ⟨fun n => d n.1*G n.2 x+F n.1 x*c n.2,fun n => (HasDerivAt.mul (hd _) (hc _)).congr_deriv (by simp),fun w z => ?_⟩
  --> w z : ℂ
  --> ⊢ ∑ n ∈ s ×ˢ t, ‖(fun n x => F n.1 x * G n.2 x) n x * w + (fun n => d n.1 * G n.2 x + F n.1 x * c n.2) n * z‖ ^ 2 = ‖w + Complex.I * ↑(a + b) * z‖ ^ 2 + (q + r) * ‖z‖ ^ 2
  trans ∑ n ∈ s, (‖F n x*(w+Complex.I*b*z)+d n*z‖^2+r*‖F n x*z‖^2)
  --> ⊢ … = ∑ n ∈ s, (‖F n x * (w + Complex.I * ↑b * z) + d n * z‖ ^ 2 + r * ‖F n x * z‖ ^ 2)
  · rw [Finset.sum_product]; refine Finset.sum_congr rfl fun n _ => ?_
    --> n : ι;  x✝ : n ∈ s
    --> ⊢ ∑ y ∈ t, ‖(fun n x => F n.1 x * G n.2 x) (n, y) x * w + … (n, y) * z‖ ^ 2 = … + r * ‖F n x * z‖ ^ 2
    convert g (F n x*w+d n*z) (F n x*z) using 3 <;> ring
  --> ⊢ ∑ n ∈ s, (‖F n x * (w + Complex.I * ↑b * z) + d n * z‖ ^ 2 + r * ‖F n x * z‖ ^ 2) = …
  · rw [Finset.sum_add_distrib,h,← Finset.mul_sum,o]; simp [nsq]; /-> ⊢ (w.re + -(b * z.im) + -(a * z.im)) ^ 2 + (w.im + b * z.re + a * z.re) ^ 2 + q * (z.re ^ 2 + z.im ^ 2) + r * (z.re ^ 2 + z.im ^ 2) = (w.re + -((a + b) * z.im)) ^ 2 + (w.im + (a + b) * z.re) ^ 2 + (q + r) * (z.re ^ 2 + z.im ^ 2) -/ ring
lemma tensor {κ} (t : Finset κ) (s : κ → Finset ℤ) (F : κ → ℤ → X → ℂ) (h : ∀ k n, Good (F k n)) (f) (g : Good f) : ∃ (ι : Type) (u : Finset ι) (G : ι → X → ℂ), (∀ n, Good (G n)) ∧ ∀ x e b (a q : κ → ℝ), Mom {()} (fun _ => f) x e b 0 → (∀ k, Mom (s k) (F k) x e (a k) (q k)) → Mom u G x e (b+∑ k ∈ t, a k) (∑ k ∈ t, q k) := by
  classical
  induction t using Finset.induction with
  --> ⊢ ∃ ι u G, (∀ (n : ι), Good (G n)) ∧ ∀ (x e : X) (b : ℝ) (a q : κ → ℝ), Mom {()} (fun x => f) x e b 0 → … → Mom u G x e (b + ∑ k ∈ ∅, a k) (∑ k ∈ ∅, q k)
  | empty => exact ⟨Unit,{()},fun _ => f,fun _ => g,by intros; /-> x✝ e✝ : X;  b✝ : ℝ;  a✝² q✝ : κ → ℝ;  a✝¹ : Mom {()} (fun x => f) x✝ e✝ b✝ 0;  a✝ : ∀ (k : κ), Mom (s k) (F k) x✝ e✝ (a✝² k) (q✝ k)  ⊢ Mom {()} (fun x => f) x✝ e✝ (b✝ + ∑ k ∈ ∅, a✝² k) (∑ k ∈ ∅, q✝ k) -/ simpa⟩
  | insert k t n ih =>
    --> k : κ;  n : k ∉ t
    --> ih : ∃ ι u G, (∀ (n : ι), Good (G n)) ∧ ∀ (x e : X) (b : ℝ) (a q : κ → ℝ), Mom {()} (fun x => f) x e b 0 → (∀ (k : κ), Mom (s k) (F k) x e (a k) (q k)) → Mom u G x e (b + ∑ k ∈ t, a k) (∑ k ∈ t, q k)
    --> ⊢ ∃ ι u G, (∀ (n : ι), Good (G n)) ∧ ∀ (x e : X) (b : ℝ) (a q : κ → ℝ), Mom {()} (fun x => f) x e b 0 → … → Mom u G x e (b + ∑ k ∈ insert k t, a k) (∑ k ∈ insert k t, q k)
    obtain ⟨ι,u,G,p,m⟩ := ih
    --> ι : Type;  u : Finset ι;  G : ι → X → ℂ;  p : ∀ (n : ι), Good (G n)
    --> m : ∀ (x e : X) (b : ℝ) (a q : κ → ℝ), Mom {()} (fun x => f) x e b 0 → (∀ (k : κ), Mom (s k) (F k) x e (a k) (q k)) → Mom u G x e (b + ∑ k ∈ t, a k) (∑ k ∈ t, q k)
    refine ⟨ι×ℤ,u ×ˢ s k,fun n x => G n.1 x*F k n.2 x,fun n => ⟨lmul (p _).1 (h _ _).1,fun s x => by simp only [(p _).2,(h _ _).2]⟩,fun x e b a q v w => ?_⟩
    --> x e : X;  b : ℝ;  a q : κ → ℝ;  v : Mom {()} (fun x => f) x e b 0
    --> w : ∀ (k : κ), Mom (s k) (F k) x e (a k) (q k)
    --> ⊢ Mom (u ×ˢ s k) (fun n x => G n.1 x * F k n.2 x) x e (b + ∑ k ∈ insert k t, a k) (∑ k ∈ insert k t, q k)
    convert (m x e b a q v w).mul (w k) using 1 <;> rw [Finset.sum_insert n] <;> ring
def ph (t : ℝ) := Complex.exp (t*Complex.I)
lemma phn (t) : ‖ph t‖=1 := Complex.norm_exp_ofReal_mul_I t
lemma phl {v : X → ℝ} (h : ContDiff ℝ 1 v) : LL fun x => ph (v x) := lsm ((Complex.ofRealCLM.contDiff.comp h).mul contDiff_const).cexp
lemma phd {v : ℝ → ℝ} {d} (h : HasDerivAt v d 0) : HasDerivAt (fun t => ph (v t)) (ph (v 0)*(d*Complex.I)) 0 := (h.ofReal_comp.mul_const _).cexp
structure Prof (Q : ℝ → ℝ → ℝ → Prop) (S : ℝ → ℝ) : Prop where
  l : ∃ K, LipschitzOnWith K S (Set.Icc 0 1)
  z : S 0=0
  d : ∀ t, 0<t → t<1 → S (1-t)^2=1-S t^2 ∧ ∃ a b, HasDerivAt S a t ∧ HasDerivAt S b (1-t) ∧ Q (a^2+b^2) (S t^2-t) (S t^2*(1-S t^2))
def gg (S : ℝ → ℝ) (n : ℤ) (u v : ℝ) : ℂ := S (max 0 (1-|u-n|))*ph (n*v)
lemma ggl {Q S} (p : Prof Q S) (n) {u v : X → ℝ} (a : LL u) (b : ContDiff ℝ 1 v) : LL fun x => gg S n (u x) (v x) := by
  obtain ⟨K,k⟩ := p.l
  --> K : NNReal;  k : LipschitzOnWith K S (Set.Icc 0 1)
  obtain ⟨T,l,e⟩ := k.extend_real
  --> T : ℝ → ℝ;  l : LipschitzWith K T;  e : Set.EqOn S T (Set.Icc 0 1)
  have r (x : ℝ) : S (max 0 (1-|x|))=T (max 0 (1-|x|)) := e (by simp)
  simp only [gg,r]
  --> ⊢ LL fun x => ↑(T (max 0 (1 - |u x - ↑n|))) * ph (↑n * v x)
  have m : LL fun x => 1-|u x-n| := (LocallyLipschitz.const (1:ℝ)).sub (lipschitzWith_one_norm.locallyLipschitz.comp (a.sub (.const (n:ℝ))))
  exact lmul (Complex.ofRealCLM.lipschitz.locallyLipschitz.comp (l.locallyLipschitz.comp (m.const_max 0))) (phl (by fun_prop))
lemma gg0 {Q S} (p : Prof Q S) (n v) : gg S n 0 v=gg S n 0 0 := by
  by_cases h : n=0
  --> h : n = 0
  · simp [gg,h]
  --> h : ¬n = 0
  have : (1:ℝ) ≤ |(n:ℝ)| := by exact_mod_cast Int.one_le_abs h
  simp [gg,this,p.z]
lemma ggm {Q S} (p : Prof Q S) (U V : X →L[ℝ] ℝ) (x) (M : ℤ) (hM : |U x|+2 ≤ M) (ni : ∀ n : ℤ, U x ≠ n) (F : ℤ → X → ℂ) (hF : ∀ n, F n =ᶠ[𝓝 x] fun y => gg S n (U y) (V y)) : ∃ I b v, Q I b v ∧ ∀ e, Mom (Finset.Icc (-M) M) F x e ((U x+b)*V e) (I*U e^2+v*V e^2) := by
  obtain ⟨m,l,r⟩ : ∃ m : ℤ, m<U x ∧ U x< m+1 := ⟨⌊U x⌋,(Int.floor_le _).lt_of_ne (ni _).symm,Int.lt_floor_add_one _⟩
  obtain ⟨o,a,b,da,db,q⟩ := p.d (U x-m) (by linarith) (by linarith)
  --> o : S (1 - (U x - ↑m)) ^ 2 = 1 - S (U x - ↑m) ^ 2;  a b : ℝ;  da : HasDerivAt S a (U x - ↑m)
  --> db : HasDerivAt S b (1 - (U x - ↑m))
  --> q : Q (a ^ 2 + b ^ 2) (S (U x - ↑m) ^ 2 - (U x - ↑m)) (S (U x - ↑m) ^ 2 * (1 - S (U x - ↑m) ^ 2))
  have ort : S (1-(U x-m))*b=S (U x-m)*a := by
    have := (((db.comp (U x-m) ((hasDerivAt_id _).const_sub 1)).fun_pow 2)).unique (((da.fun_pow 2).const_sub 1).congr_of_eventuallyEq (by
      --> ⊢ (fun i => (S ∘ HSub.hSub 1) i ^ 2) =ᶠ[𝓝 (U x - ↑m)] fun x => 1 - S x ^ 2
      filter_upwards [Ioo_mem_nhds (show 0<U x-m by linarith) (show U x-m<1 by linarith)] with t h using (p.d t h.1 h.2).1))
    --> this : ↑2 * (S ∘ HSub.hSub 1) (U x - ↑m) ^ (2 - 1) * (b * -1) = -(↑2 * S (U x - ↑m) ^ (2 - 1) * a)
    simp at this; /-> this : 2 * S (1 - (U x - ↑m)) * b = 2 * S (U x - ↑m) * a -/ linarith
  refine ⟨_,_,_,q,fun e => ?_⟩
  --> e : X
  --> ⊢ Mom (Finset.Icc (-M) M) F x e ((U x + (S (U x - ↑m) ^ 2 - (U x - ↑m))) * V e) ((a ^ 2 + b ^ 2) * U e ^ 2 + S (U x - ↑m) ^ 2 * (1 - S (U x - ↑m) ^ 2) * V e ^ 2)
  let A (n : ℤ) (u : ℝ) := if n=m then S (1-(u-m)) else if n=m+1 then S (u-m) else 0
  let d (n : ℤ) := if n=m then b*(-U e) else if n=m+1 then a*U e else 0
  have eq (n : ℤ) (u : ℝ) (l : m<u) (r : u< m+1) : S (max 0 (1-|u-n|))=A n u := by
    dsimp [A]; split_ifs with h g
    --> h : n = m  ⊢ S (max 0 (1 - |u - ↑n|)) = S (1 - (u - ↑m))
    · rw [h,abs_of_pos (by linarith),max_eq_right (by linarith)]
    --> h : ¬n = m;  g : n = m + 1  ⊢ S (max 0 (1 - |u - ↑n|)) = S (u - ↑m)
    · rw [g]; push_cast; rw [abs_of_neg (by linarith),max_eq_right (by linarith)]; congr 1; /-> ⊢ 1 - -(u - (↑m + 1)) = u - ↑m -/ ring
    --> h : ¬n = m;  g : ¬n = m + 1  ⊢ S (max 0 (1 - |u - ↑n|)) = 0
    · have : (n:ℝ)+1 ≤ m ∨ (m:ℝ)+2 ≤ n := by norm_cast; /-> ⊢ n + 1 ≤ m ∨ m + 2 ≤ n -/ omega
      rw [max_eq_left,p.z]
      --> ⊢ 1 - |u - ↑n| ≤ 0
      rcases this with h|h <;> linarith [le_abs_self (u-n),neg_le_abs (u-n)]
  have du : HasDerivAt (fun t : ℝ => U (x+t • e)) (U e) 0 := U.hasFDerivAt.hasLineDerivAt e
  have dv : HasDerivAt (fun t : ℝ => V (x+t • e)) (V e) 0 := V.hasFDerivAt.hasLineDerivAt e
  have dA (n) : HasDerivAt (fun t : ℝ => A n (U (x+t • e))) (d n) 0 := by
    dsimp only [A,d]; split_ifs
    --> h✝ : n = m  ⊢ HasDerivAt (fun t => S (1 - (U (x + t • e) - ↑m))) (b * -U e) 0
    · exact db.comp_of_eq 0 ((du.sub_const (m:ℝ)).const_sub 1) (by simp)
    --> h✝¹ : ¬n = m;  h✝ : n = m + 1  ⊢ HasDerivAt (fun t => S (U (x + t • e) - ↑m)) (a * U e) 0
    · exact da.comp_of_eq 0 (du.sub_const (m:ℝ)) (by simp)
    --> h✝¹ : ¬n = m;  h✝ : ¬n = m + 1  ⊢ HasDerivAt (fun t => 0) 0 0
    · exact hasDerivAt_const _ _
  refine ⟨fun n => ph (n*V x)*(d n+A n (U x)*n*V e*Complex.I),fun n => ?_,fun w z => ?_⟩
  --> n : ℤ
  --> ⊢ HasLineDerivAt ℝ (F n) ((fun n => ph (↑n * V x) * (↑(d n) + ↑(A n (U x)) * ↑n * ↑(V e) * Complex.I)) n) x e
  · refine HasLineDerivAt.congr_of_eventuallyEq (f:=fun y => A n (U y)*ph (n*V y)) (((dA n).ofReal_comp.mul (phd (dv.const_mul (n:ℝ)))).congr_deriv (by simp; ring)) ?_
    --> ⊢ F n =ᶠ[𝓝 x] fun y => ↑(A n (U y)) * ph (↑n * V y)
    filter_upwards [hF n,U.continuous.tendsto x (Ioo_mem_nhds l r)] with y h g
    --> y : X;  h : F n y = gg S n (U y) (V y);  g : y ∈ ⇑U ⁻¹' Set.Ioo (↑m) (↑m + 1)
    --> ⊢ F n y = ↑(A n (U y)) * ph (↑n * V y)
    rw [h,gg,eq n _ g.1 g.2]
  --> w z : ℂ
  --> ⊢ ∑ n ∈ Finset.Icc (-M) M, ‖F n x * w + (fun n => ph (↑n * V x) * (↑(d n) + ↑(A n (U x)) * ↑n * ↑(V e) * Complex.I)) n * z‖ ^ 2 = ‖w + Complex.I * ↑… * z‖ ^ 2 + … * ‖z‖ ^ 2
  · trans ∑ n ∈ Finset.Icc (-M) M, ‖A n (U x)*w+(d n+A n (U x)*n*V e*Complex.I)*z‖^2
    --> ⊢ … = ∑ n ∈ Finset.Icc (-M) M, ‖↑(A n (U x)) * w + (↑(d n) + ↑(A n (U x)) * ↑n * ↑(V e) * Complex.I) * z‖ ^ 2
    · refine Finset.sum_congr rfl fun n _ => ?_
      --> n : ℤ;  x✝ : n ∈ Finset.Icc (-M) M
      --> ⊢ ‖F n x * w + (fun n => ph (↑n * V x) * (↑(d n) + ↑(A n (U x)) * ↑n * ↑(V e) * Complex.I)) n * z‖ ^ 2 = ‖↑(A n (U x)) * w + (↑(d n) + ↑(A n (U x)) * ↑n * ↑(V e) * Complex.I) * z‖ ^ 2
      congr 1; symm
      --> ⊢ … = ‖F n x * w + (fun n => ph (↑n * V x) * (↑(d n) + ↑(A n (U x)) * ↑n * ↑(V e) * Complex.I)) n * z‖
      rw [← one_mul ‖_‖,← phn (n*V x),← norm_mul,(hF n).eq_of_nhds,gg,eq n _ l r]; congr 1; /-> ⊢ ph (↑n * V x) * (↑(A n (U x)) * w + …) = ↑(A n (U x)) * ph (↑n * V x) * w + … -/ ring
    --> ⊢ ∑ n ∈ Finset.Icc (-M) M, ‖↑(A n (U x)) * w + … * z‖ ^ 2 = …
    have : -(M:ℝ) ≤ m ∧ (m:ℝ)+1 ≤ M := by constructor <;> linarith [le_abs_self (U x),neg_le_abs (U x)]
    norm_cast at this
    --> this : -M ≤ m ∧ m + 1 ≤ M
    rw [Finset.sum_eq_add_of_mem m (m+1) (by rw [Finset.mem_Icc]; omega) (by rw [Finset.mem_Icc]; omega) (by omega) (by intro n _ h; /-> n : ℤ;  a✝ : n ∈ Finset.Icc (-M) M;  h : n ≠ m ∧ n ≠ m + 1  ⊢ ‖↑(A n (U x)) * w + (↑(d n) + ↑(A n (U x)) * ↑n * ↑(V e) * Complex.I) * z‖ ^ 2 = 0 -/ simp [A,d,h.1,h.2])]
    --> ⊢ ‖↑(A m (U x)) * w + (↑(d m) + ↑(A m (U x)) * ↑m * ↑(V e) * Complex.I) * z‖ ^ 2 + ‖↑(A (m + 1) (U x)) * w + (↑(d (m + 1)) + ↑(A (m + 1) (U x)) * ↑(m + 1) * ↑(V e) * Complex.I) * z‖ ^ 2 = …
    simp only [nsq]; simp [A,d,pow_two]
    linear_combination ((w.re-m*V e*z.im)^2+(w.im+m*V e*z.re)^2)*o-2*U e*(w.re*z.re+w.im*z.im)*ort
def co (i : Fin 10) (k : Fin 3) : X →L[ℝ] ℝ := (EuclideanSpace.proj k : Space →L[ℝ] ℝ).comp (ContinuousLinearMap.proj i)
@[simp] lemma coa (i k x) : co i k x=x i k := rfl
def ww (k j : Fin 10) : ℝ := if k=0 then 1 else (k.val:ℝ)/10-if j<k then 1 else 0
def uu (k : Fin 10) (y : Fin 10 → ℝ) := if k=0 then 10⁻¹*∑ j, y j else y k-y (k-1)
abbrev Pm := Equiv.Perm (Fin 10)
def UU (k : Fin 10) (s : Pm) : X →L[ℝ] ℝ := if k=0 then (10⁻¹:ℝ) • ∑ j, co (s j) 1 else co (s k) 1-co (s (k-1)) 1
lemma Ua (k s x) : UU k s x=uu k fun j => x (s j) 1 := by unfold UU uu; /-> ⊢ (if k = 0 then 10⁻¹ • ∑ j, co (s j) 1 else co (s k) 1 - co (s (k - 1)) 1) x = if k = 0 then 10⁻¹ * ∑ j, (fun j => (x (s j)).ofLp 1) j else (fun j => (x (s j)).ofLp 1) k - (fun j => (x (s j)).ofLp 1) (k - 1) -/ split_ifs <;> simp
def VV (k) (s : Pm) := ∑ j, ww k j • co (s j) 0
lemma exmin {ι} (s : Finset ι) (h : s.Nonempty) (f : ι → X → ℝ) (l : ∀ i, LL (f i)) : ∃ g : X → ℝ, LL g ∧ ∀ x r, r ≤ g x ↔ ∀ i ∈ s, r ≤ f i x := by
  induction h using Finset.Nonempty.cons_induction with
  --> a : ι  ⊢ ∃ g, LL g ∧ ∀ (x : X) (r : ℝ), r ≤ g x ↔ ∀ i ∈ {a}, r ≤ f i x
  | singleton a => exact ⟨f a,l a,by simp⟩
  | cons a s _ _ ih =>
    --> a : ι;  h✝ : a ∉ s;  ih : ∃ g, LL g ∧ ∀ (x : X) (r : ℝ), r ≤ g x ↔ ∀ i ∈ s, r ≤ f i x
    --> ⊢ ∃ g, LL g ∧ ∀ (x : X) (r : ℝ), r ≤ g x ↔ ∀ i ∈ Finset.cons a s h✝, r ≤ f i x
    obtain ⟨g,p,q⟩ := ih
    --> g : X → ℝ;  p : LL g;  q : ∀ (x : X) (r : ℝ), r ≤ g x ↔ ∀ i ∈ s, r ≤ f i x
    exact ⟨_,(l a).min p,by simp [q]⟩
lemma factor {Q S} (p : Prof Q S) (k : Fin 10) (d c : ℝ) (dp : 0<d) : ∃ F : ℤ → X → ℂ, (∀ n, Good (F n)) ∧ ∀ n (s : Pm) (x : X), StrictMono (fun j => x (s j) 1) → F n x=gg S n (d*UU k s x) (c*VV k s x) := by
  by_cases k0 : k=0
  --> k0 : k = 0
  · have e (s : Pm) (x : X) (k) : ∑ j, x (s j) k=∑ j, x j k := Equiv.sum_comp s (x · k)
    refine ⟨fun n x => gg S n (d*(10⁻¹*∑ j, x j 1)) (c*∑ j, x j 0),fun n => ⟨ggl p n (lsm (by fun_prop)) (by fun_prop),by simp [e]⟩,?_⟩
    --> ⊢ ∀ (n : ℤ) (s : Pm) (x : X), … → (fun n x => gg S n (d * (10⁻¹ * ∑ j, (x j).ofLp 1)) (c * ∑ j, (x j).ofLp 0)) n x = …
    simp [UU,VV,ww,k0,e]
  --> k0 : ¬k = 0
  let J := {T : Finset (Fin 10) // T.card=k.val}
  have ex (T : J) : ∃ g : X → ℝ, LL g ∧ ∀ x r, r ≤ g x ↔ ∀ i j, i ∈ T.1 → j ∉ T.1 → r ≤ d*(x j 1-x i 1) := by
    have := T.2
    --> this : (↑T).card = ↑k
    simpa using exmin (T.1 ×ˢ T.1ᶜ) (.product (Finset.card_pos.1 (by omega)) (Finset.card_pos.1 (by rw [Finset.card_compl,Fintype.card_fin]; omega))) (fun p x => d*(x p.2 1-x p.1 1)) fun _ => lsm (by fun_prop)
  choose g gl gs using ex
  --> g : J → X → ℝ;  gl : ∀ (T : J), LL (g T)
  --> gs : ∀ (T : J) (x : X) (r : ℝ), r ≤ g T x ↔ ∀ (i j : Fin 10), i ∈ ↑T → j ∉ ↑T → r ≤ d * ((x j).ofLp 1 - (x i).ofLp 1)
  let v (T : J) (x : X) := c*∑ j, ((k.val:ℝ)/10-if j ∈ T.1 then 1 else 0)*x j 0
  let act (s : Pm) : J ≃ J := s.finsetCongr.subtypeEquiv (by simp)
  have mem (s T i) : s i ∈ (act s T).1 ↔ i ∈ T.1 := Finset.mem_map' s.toEmbedding
  have ga (s : Pm) (T) (x : X) : g T (x ∘ s)=g (act s T) x := eq_of_forall_le_iff fun r => by
    --> s : Pm;  T : J;  x : X;  r : ℝ  ⊢ r ≤ g T (x ∘ ⇑s) ↔ r ≤ g ((act s) T) x
    rw [gs,gs]; /-> ⊢ (∀ (i j : Fin 10), i ∈ ↑T → j ∉ ↑T → r ≤ d * (((x ∘ ⇑s) j).ofLp 1 - ((x ∘ ⇑s) i).ofLp 1)) ↔ ∀ (i j : Fin 10), i ∈ ↑((act s) T) → j ∉ ↑((act s) T) → r ≤ d * ((x j).ofLp 1 - (x i).ofLp 1) -/ exact s.forall_congr fun i => s.forall_congr fun j => by simp only [mem,Function.comp]
  have va (s : Pm) (T) (x : X) : v T (x ∘ s)=v (act s T) x := congrArg (c*·) (Fintype.sum_equiv s _ _ fun j => by simp only [mem,Function.comp])
  let F (n x) := gg S n 0 0+∑ T, (gg S n (max 0 (g T x)) (v T x)-gg S n 0 0)
  have sy (n) (s : Pm) (x : X) : F n (x ∘ s)=F n x := congrArg (gg S n 0 0+·) (Fintype.sum_equiv (act s) _ _ fun T => by rw [ga,va])
  refine ⟨F,fun n => ⟨(LocallyLipschitz.const _).add (lsum _ _ fun T _ => (ggl p n ((gl T).const_max 0) (by dsimp only [v]; fun_prop)).sub (.const _)),sy n⟩,fun n s x m => ?_⟩
  --> n : ℤ;  s : Pm;  x : X;  m : StrictMono fun j => (x (s j)).ofLp 1
  let T : J := ⟨Finset.Iio k,by simp⟩
  have lt : k-1<k := by omega
  rw [← sy n s]; dsimp only [F]
  --> ⊢ gg S n 0 0 + ∑ T, (gg S n (max 0 (g T (x ∘ ⇑s))) (v T (x ∘ ⇑s)) - gg S n 0 0) = …
  rw [Fintype.sum_eq_single T,add_sub_cancel]
  --> ⊢ gg S n (max 0 (g T (x ∘ ⇑s))) (v T (x ∘ ⇑s)) = gg S n (d * (UU k s) x) (c * (VV k s) x)
  · have : g T (x ∘ s)=d*(x (s k) 1-x (s (k-1)) 1) := by
      refine le_antisymm ((gs T (x ∘ s) _).1 le_rfl (k-1) k (Finset.mem_Iio.2 lt) (by simp [T])) ((gs _ _ _).2 fun i j a b => ?_)
      --> i j : Fin 10;  a : i ∈ ↑T;  b : j ∉ ↑T
      --> ⊢ d * ((x (s k)).ofLp 1 - (x (s (k - 1))).ofLp 1) ≤ d * (((x ∘ ⇑s) j).ofLp 1 - ((x ∘ ⇑s) i).ofLp 1)
      simp [T] at a b
      --> a : i < k;  b : k ≤ j
      exact mul_le_mul_of_nonneg_left (sub_le_sub (m.monotone b) (m.monotone (show i ≤ k-1 by omega))) dp.le
    rw [this,max_eq_right (mul_pos dp (sub_pos.2 (m lt))).le]
    --> ⊢ gg S n (d * ((fun j => (x (s j)).ofLp 1) k - (fun j => (x (s j)).ofLp 1) (k - 1))) (v T (x ∘ ⇑s)) = …
    simp [UU,VV,v,T,ww,k0]
  --> ⊢ ∀ (x_1 : J), x_1 ≠ T → gg S n (max 0 (g x_1 (x ∘ ⇑s))) (v x_1 (x ∘ ⇑s)) - gg S n 0 0 = 0
  · intro W ne
    --> W : J;  ne : W ≠ T  ⊢ gg S n (max 0 (g W (x ∘ ⇑s))) (v W (x ∘ ⇑s)) - gg S n 0 0 = 0
    obtain ⟨i,a,b⟩ := Finset.not_subset.1 fun h : W.1 ⊆ T.1 => ne (Subtype.ext (Finset.eq_of_subset_of_card_le h (by rw [W.2,T.2])))
    --> i : Fin 10;  a : i ∈ ↑W;  b : i ∉ ↑T
    obtain ⟨j,e,f⟩ := Finset.not_subset.1 fun h : T.1 ⊆ W.1 => ne.symm (Subtype.ext (Finset.eq_of_subset_of_card_le h (by rw [W.2,T.2])))
    --> j : Fin 10;  e : j ∈ ↑T;  f : j ∉ ↑W
    simp [T] at b e
    --> b : k ≤ i;  e : j < k
    rw [max_eq_left,gg0 p,sub_self]
    --> ⊢ g W (x ∘ ⇑s) ≤ 0
    exact ((gs _ _ _).1 le_rfl i j a f).trans (mul_nonpos_of_nonneg_of_nonpos dp.le (sub_nonpos.2 (m (e.trans_le b)).le))
def cost (k : Fin 10) (l D I b v : ℝ) := ((if k=0 then 1/10 else 2)*(I*D⁻¹^2)+0.017^2*((if k=0 then 10 else (k.val:ℝ)*(10-k.val)/10)*(v*D^2)+l*((if k=0 then 10 else (k.val:ℝ)*(10-k.val)/2)*(D*b)^2)))/2
lemma al1 (y j) : ∑ k, uu k y*ww k j=y j := by
  fin_cases j <;> simp +decide [Fin.sum_univ_succ,uu,ww] <;> ring
lemma al2 (k) : ∑ j, ww k j^2=if k=0 then 10 else (k.val:ℝ)*(10-k.val)/10 := by
  simp only [Fin.sum_univ_succ]; fin_cases k <;> simp +decide [ww] <;> norm_num
lemma al3 (k) : ∑ j, uu k (fun i => if i=j then 1 else 0)^2=if k=0 then 1/10 else 2 := by
  fin_cases k <;> simp [uu] <;> first | (norm_num; done) | (simp +decide [Fin.sum_univ_succ] <;> norm_num)
set_option maxHeartbeats 2000000 in
lemma al4 (b : Fin 10 → ℝ) : ∑ j, (∑ k, b k*ww k j)^2 ≤ ∑ k, (if k=0 then 10 else (k.val:ℝ)*(10-k.val)/2)*b k^2 := by
  have : 0 ≤ ∑ k, ∑ j, ((min k.val j.val*(10-max k.val j.val):ℕ):ℝ)*(b k-b j)^2 := by positivity
  simp +decide [Fin.sum_univ_succ,ww] at this ⊢; norm_num at this ⊢; linarith
lemma aene (L : X →L[ℝ] ℝ) (h : ∃ x, L x ≠ 0) (c) : ∀ᵐ x, L x ≠ c := by
  obtain ⟨x,h⟩ := h
  --> x : X;  h : L x ≠ 0
  exact (ae_comp_linearMap_mem_iff L.toLinearMap volume volume (fun r => ⟨(r/L x) • x,by simp [h]⟩) (measurableSet_singleton c).compl).2 (Measure.ae_ne volume c)
lemma eea (i k j l) : ee i k j l=if l=k then if j=i then 1 else 0 else 0 := by
  by_cases h : j=i <;> simp [ee,h]
def Fam (B B' l C : ℝ) := ∀ R : ℝ, ∃ (ι : Type) (u : Finset ι) (G : ι → X → ℂ), (∀ n, Good (G n)) ∧ ∀ᵐ x : X, ‖x‖ ≤ R → ∃ (s : Pm) (m q : Fin 10 → Fin 3 → ℝ), (∀ j k, Mom u G x (ee (s j) k) (AA B (x (s j)) k+m j k-AA B' (x (s j)) k) (q j k)) ∧ ∑ j, ∑ k, (l*m j k^2+q j k)/2 ≤ C
set_option maxHeartbeats 2000000 in
lemma family (B B' l : ℝ) (lp : 0 ≤ l) (hB : (B'-B)^2=0.017^2) (C : Fin 10 → ℝ) (H : ∀ k, ∃ D>0, ∃ S, Prof (fun I b v => cost k l D I b v ≤ C k) S) : Fam B B' l (∑ k, C k) := by
  intro R
  --> R : ℝ
  --> ⊢ ∃ ι u G, (∀ (n : ι), Good (G n)) ∧ ∀ᵐ (x : X), ‖x‖ ≤ R → ∃ s m q, (∀ (j : Fin 10) (k : Fin 3), Mom u G x (ee (s j) k) ((AA B (x (s j))).ofLp k + m j k - (AA B' (x (s j))).ofLp k) (q j k)) ∧ ∑ j, ∑ k, (l * m j k ^ 2 + q j k) / 2 ≤ ∑ k, C k
  choose D dp S p using H
  --> D : Fin 10 → ℝ;  dp : ∀ (k : Fin 10), D k > 0;  S : Fin 10 → ℝ → ℝ
  --> p : ∀ (k : Fin 10), Prof (fun I b v => cost k l (D k) I b v ≤ C k) (S k)
  obtain ⟨c,rfl⟩ : ∃ c, B'=B+c := ⟨B'-B,by ring⟩
  --> ⊢ ∃ ι u G, (∀ (n : ι), Good (G n)) ∧ ∀ᵐ (x : X), ‖x‖ ≤ R → ∃ s m q, (∀ (j : Fin 10) (k : Fin 3), Mom u G x (ee (s j) k) ((AA B (x (s j))).ofLp k + m j k - (AA (B + c) (x (s j))).ofLp k) (q j k)) ∧ …
  rw [add_sub_cancel_left] at hB
  --> hB : c ^ 2 = 17e-3 ^ 2
  choose F good eq using fun k => factor (p k) k (D k)⁻¹ (c*D k) (inv_pos.2 (dp k))
  --> F : Fin 10 → ℤ → X → ℂ;  good : ∀ (k : Fin 10) (n : ℤ), Good (F k n)
  --> eq : ∀ (k : Fin 10) (n : ℤ) (s : Pm) (x : X), (StrictMono fun j => (x (s j)).ofLp 1) → F k n x = gg (S k) n ((D k)⁻¹ * (UU k s) x) (c * D k * (VV k s) x)
  let U (k s) := (D k)⁻¹ • UU k s
  obtain ⟨M,hM⟩ := Finite.exists_le fun p : Fin 10×Pm => ⌈‖U p.1 p.2‖*R+2⌉
  --> M : ℤ;  hM : ∀ (i : Fin 10 × Pm), ⌈‖U i.1 i.2‖ * R + 2⌉ ≤ M
  obtain ⟨ι,u,G,g,mo⟩ := tensor .univ (fun _ => Finset.Icc (-M) M) F good (fun x => ph (-c/2*∑ i, x i 0*x i 1)) ⟨phl (by fun_prop),fun s x => congrArg (fun t => ph (-c/2*t)) (Equiv.sum_comp s fun i => x i 0*x i 1)⟩
  --> ι : Type;  u : Finset ι;  G : ι → X → ℂ;  g : ∀ (n : ι), Good (G n)
  --> mo : ∀ (x e : X) (b : ℝ) (a q : Fin 10 → ℝ), Mom {()} (fun x x_1 => ph (-c / 2 * ∑ i, (x_1 i).ofLp 0 * (x_1 i).ofLp 1)) x e b 0 → (∀ (k : Fin 10), Mom (Finset.Icc (-M) M) (F k) x e (a k) (q k)) → Mom u G x e (b + ∑ k, a k) (∑ k, q k)
  refine ⟨ι,u,G,g,?_⟩
  --> ⊢ ∀ᵐ (x : X), ‖x‖ ≤ R → ∃ s m q, (∀ (j : Fin 10) (k : Fin 3), Mom u G x (ee (s j) k) ((AA B (x (s j))).ofLp k + m j k - (AA (B + c) (x (s j))).ofLp k) (q j k)) ∧ ∑ j, ∑ k, (l * m j k ^ 2 + q j k) / 2 ≤ ∑ k, C k
  have a1 : ∀ᵐ x : X, ∀ i j, i ≠ j → (co i 1-co j 1) x ≠ 0 := by
    simp only [ae_all_iff]; /-> ⊢ ∀ (i i_1 : Fin 10), i ≠ i_1 → ∀ᵐ (a : X), (co i 1 - co i_1 1) a ≠ 0 -/ exact fun i j h => aene _ ⟨ee i 1,by simp [eea,h.symm]⟩ _
  have a2 : ∀ᵐ x : X, ∀ k s (n : ℤ), U k s x ≠ n := by
    simp only [ae_all_iff]; refine fun k s n => aene _ ⟨ee (s k) 1,?_⟩ _
    --> k : Fin 10;  s : Pm;  n : ℤ  ⊢ (U k s) (ee (s k) 1) ≠ 0
    have := (dp k).ne'
    --> this : D k ≠ 0
    simp [U,Ua,uu,eea,this]; /-> ⊢ ¬(if k = 0 then (D k)⁻¹ * 10⁻¹ else (D k)⁻¹) = 0 -/ split_ifs <;> norm_num [this]
  filter_upwards [a1,a2] with x a1 a2 hx
  --> x : X;  a1 : ∀ (i j : Fin 10), i ≠ j → (co i 1 - co j 1) x ≠ 0
  --> a2 : ∀ (k : Fin 10) (s : Pm) (n : ℤ), (U k s) x ≠ ↑n;  hx : ‖x‖ ≤ R
  obtain ⟨s,sm⟩ : ∃ s : Pm, StrictMono fun j => x (s j) 1 := ⟨Tuple.sort (x · 1),(Tuple.monotone_sort (x · 1)).strictMono_of_injective (Function.Injective.comp (fun i j h => by by_contra n; exact a1 i j n (sub_eq_zero.2 h)) (Equiv.injective _))⟩
  have ev : ∀ᶠ y : X in 𝓝 x, StrictMono fun j => y (s j) 1 := by
    simp only [StrictMono,eventually_all]
    --> ⊢ ∀ (i i_1 : Fin 10), i < i_1 → ∀ᶠ (x : X) in 𝓝 x, (x (s i)).ofLp 1 < (x (s i_1)).ofLp 1
    exact fun i j h => (co (s i) 1).continuous.continuousAt.eventually_lt (co (s j) 1).continuous.continuousAt (sm h)
  choose I b v q m using fun k => ggm (p k) (U k s) ((c*D k) • VV k s) x M (by
    --> k : Fin 10  ⊢ |(U k s) x| + 2 ≤ ↑M
    have a := Int.ceil_le.1 (hM (k,s))
    --> a : ‖U (k, s).1 (k, s).2‖ * R + 2 ≤ ↑M
    have b : |U k s x| ≤ ‖U k s‖*R := (U k s).le_opNorm_of_le hx
    linarith) (a2 k s) (F k) fun n => ev.mono fun y h => eq k n s y h
  --> I b v : Fin 10 → ℝ;  q : ∀ (k : Fin 10), cost k l (D k) (I k) (b k) (v k) ≤ C k
  --> m : ∀ (k : Fin 10) (e : X), Mom (Finset.Icc (-M) M) (F k) x e (((U k s) x + b k) * ((c * D k) • VV k s) e) (I k * (U k s) e ^ 2 + v k * ((c * D k) • VV k s) e ^ 2)
  have base (e : X) : Mom {()} (fun _ x => ph (-c/2*∑ i, x i 0*x i 1)) x e (-c/2*∑ i, (e i 0*x i 1+x i 0*e i 1)) 0 := by
    have d (i k) : HasDerivAt (fun t : ℝ => (x+t • e) i k) (e i k) 0 := (co i k).hasFDerivAt.hasLineDerivAt e
    refine ⟨_,fun _ => phd ((HasDerivAt.fun_sum (u:=.univ) fun i _ => (d i 0).fun_mul (d i 1)).const_mul (-c/2)),fun w z => ?_⟩
    --> w z : ℂ
    --> ⊢ ∑ n ∈ {()}, ‖… n x * w + ph (-c / 2 * ∑ i, ((x + 0 • e) i).ofLp 0 * ((x + 0 • e) i).ofLp 1) * (↑(-c / 2 * ∑ i, ((e i).ofLp 0 * ((x + 0 • e) i).ofLp 1 + ((x + 0 • e) i).ofLp 0 * (e i).ofLp 1)) * Complex.I) * z‖ ^ 2 = ‖w + Complex.I * ↑… * z‖ ^ 2 + 0 * ‖z‖ ^ 2
    simp only [Finset.sum_singleton,zero_smul,add_zero,zero_mul]
    --> ⊢ ‖ph (-c / 2 * ∑ x_1, (x x_1).ofLp 0 * (x x_1).ofLp 1) * w + ph (-c / 2 * ∑ x_1, (x x_1).ofLp 0 * (x x_1).ofLp 1) * (↑(-c / 2 * ∑ x_1, ((e x_1).ofLp 0 * (x x_1).ofLp 1 + (x x_1).ofLp 0 * (e x_1).ofLp 1)) * Complex.I) * z‖ ^ 2 = ‖w + Complex.I * ↑(-c / 2 * ∑ x_1, ((e x_1).ofLp 0 * (x x_1).ofLp 1 + (x x_1).ofLp 0 * (e x_1).ofLp 1)) * z‖ ^ 2
    rw [mul_assoc (ph _),← mul_add,norm_mul,phn,one_mul,mul_comm _ Complex.I]
  --> base : ∀ (e : X), Mom {()} (fun x x_1 => ph (-c / 2 * ∑ i, (x_1 i).ofLp 0 * (x_1 i).ofLp 1)) x e (-c / 2 * ∑ i, ((e i).ofLp 0 * (x i).ofLp 1 + (x i).ofLp 0 * (e i).ofLp 1)) 0
  refine ⟨s,fun j a => if a=0 then c*∑ k, D k*b k*ww k j else 0,fun j a => ∑ k, (I k*U k s (ee (s j) a)^2+v k*((c*D k) • VV k s) (ee (s j) a)^2),fun j a => ?_,?_⟩
  --> j : Fin 10;  a : Fin 3
  --> ⊢ Mom u G x (ee (s j) a) ((AA B (x (s j))).ofLp a + (fun j a => if a = 0 then c * ∑ k, D k * b k * ww k j else 0) j a - (AA (B + c) (x (s j))).ofLp a) ((fun j a => ∑ k, (I k * (U k s) (ee (s j) a) ^ 2 + v k * ((c * D k) • VV k s) (ee (s j) a) ^ 2)) j a)
  · convert mo x (ee (s j) a) _ _ _ (base _) (fun k => m k _) using 1
    --> ⊢ … - (AA (B + c) (x (s j))).ofLp a = -c / 2 * ∑ i, ((ee (s j) a i).ofLp 0 * (x i).ofLp 1 + (x i).ofLp 0 * (ee (s j) a i).ofLp 1) + ∑ k, ((U k s) x + b k) * ((c * D k) • VV k s) (ee (s j) a)
    have : ∑ k, (U k s x+b k)*(c*D k*ww k j)=c*x (s j) 1+c*∑ k, D k*b k*ww k j := by
      rw [← al1 (fun j => x (s j) 1) j,← mul_add,← Finset.sum_add_distrib,Finset.mul_sum]
      --> ⊢ … = ∑ i, c * ((uu i fun j => (x (s j)).ofLp 1) * ww i j + D i * b i * ww i j)
      refine Finset.sum_congr rfl fun k _ => ?_
      --> k : Fin 10;  x✝ : k ∈ Finset.univ
      --> ⊢ ((U k s) x + b k) * (c * D k * ww k j) = c * ((uu k fun j => (x (s j)).ofLp 1) * ww k j + D k * b k * ww k j)
      have := dp k
      --> this : D k > 0
      simp [U,Ua]; /-> ⊢ (((D k)⁻¹ * uu k fun j => (x (s j)).ofLp 1) + b k) * (c * D k * ww k j) = … -/ field_simp
    fin_cases a <;> simp [AA,VV,eea,this] <;> ring
  --> ⊢ ∑ j, ∑ k, (l * (fun j a => if a = 0 then c * ∑ k, D k * b k * ww k j else 0) j k ^ 2 + (fun j a => ∑ k, (I k * (U k s) (ee (s j) a) ^ 2 + v k * ((c * D k) • VV k s) (ee (s j) a) ^ 2)) j k) / 2 ≤ ∑ k, C k
  · refine le_trans ?_ (Finset.sum_le_sum fun k _ => q k)
    --> ⊢ … ≤ ∑ i, cost i l (D i) (I i) (b i) (v i)
    have e (k) : ∑ j, ∑ a, (I k*U k s (ee (s j) a)^2+v k*((c*D k) • VV k s) (ee (s j) a)^2)=(∑ j, uu k (fun i => if i=j then 1 else 0)^2)*(I k*(D k)⁻¹^2)+c^2*((∑ j, ww k j^2)*(v k*D k^2)) := by
      simp only [Finset.sum_mul,Finset.mul_sum,← Finset.sum_add_distrib]
      --> ⊢ … = ∑ x, ((uu k fun i => if i = x then 1 else 0) ^ 2 * (I k * (D k)⁻¹ ^ 2) + c ^ 2 * (ww k x ^ 2 * (v k * D k ^ 2)))
      refine Finset.sum_congr rfl fun j _ => ?_
      --> j : Fin 10;  x✝ : j ∈ Finset.univ
      --> ⊢ … = (uu k fun i => if i = j then 1 else 0) ^ 2 * (I k * (D k)⁻¹ ^ 2) + c ^ 2 * (ww k j ^ 2 * (v k * D k ^ 2))
      have : uu k (fun _ => 0)=0 := by simp [uu]
      --> this : (uu k fun x => 0) = 0
      simp [Fin.sum_univ_three,U,Ua,VV,eea,this]; /-> ⊢ v k * (c * D k * ww k j) ^ 2 + I k * ((D k)⁻¹ * uu k fun j_1 => if j_1 = j then 1 else 0) ^ 2 = … * (I k * (D k ^ 2)⁻¹) + … -/ ring
    have sw (f : Fin 10 → Fin 3 → ℝ) (g : Fin 10 → Fin 3 → Fin 10 → ℝ) : ∑ j, ∑ a, (f j a+∑ k, g j a k)/2=(∑ j, ∑ a, f j a+∑ k, ∑ j, ∑ a, g j a k)/2 := by
      simp only [← Finset.sum_div,Finset.sum_add_distrib]; congr 2
      --> ⊢ ∑ x, ∑ x_1, ∑ k, g x x_1 k = ∑ k, ∑ j, ∑ a, g j a k
      exact (Finset.sum_congr rfl fun _ _ => Finset.sum_comm).trans Finset.sum_comm
    have e2 (t : ℝ) : ∑ a : Fin 3, l*(if a=0 then c*t else 0)^2=c^2*l*t^2 := by simp; /-> ⊢ l * (c * t) ^ 2 = c ^ 2 * l * t ^ 2 -/ ring
    rw [sw]; simp only [e,e2,al2,al3]
    --> ⊢ (∑ x, c ^ 2 * l * (∑ k, D k * b k * ww k x) ^ 2 + ∑ x, ((if x = 0 then 1 / 10 else 2) * (I x * (D x)⁻¹ ^ 2) + c ^ 2 * ((if x = 0 then 10 else ↑↑x * (10 - ↑↑x) / 10) * (v x * D x ^ 2)))) / 2 ≤ …
    simp only [cost,← hB,← Finset.sum_div,mul_add,Finset.sum_add_distrib,← Finset.mul_sum]
    --> ⊢ (c ^ 2 * l * ∑ i, (∑ k, D k * b k * ww k i) ^ 2 + (∑ x, … + c ^ 2 * ∑ i, (if i = 0 then 10 else ↑↑i * (10 - ↑↑i) / 10) * (v i * D i ^ 2))) / 2 ≤ (∑ x, (if x = 0 then 1 / 10 else 2) * (I x * (D x)⁻¹ ^ 2) + (c ^ 2 * ∑ i, (if i = 0 then 10 else ↑↑i * (10 - ↑↑i) / 10) * (v i * D i ^ 2) + c ^ 2 * (l * ∑ i, (if i = 0 then 10 else ↑↑i * (10 - ↑↑i) / 2) * (D i * b i) ^ 2))) / 2
    linarith [mul_le_mul_of_nonneg_left (al4 fun k => D k*b k) (mul_nonneg (sq_nonneg c) lp)]
lemma transfer {B B' l C E} (F : Fam B B' l C) (L : Low B' E) {f} (h : Sm f) (c : HasCompactSupport f) (an : Anti f) (n : ∫ x, ‖f x‖^2=1) (η : ℝ)
 (H : ∀ (x : X) i k (m : ℝ), ‖fderiv ℝ f x (ee i k)+Complex.I*(AA B (x i) k+m:ℝ)*f x‖^2 ≤ ‖fderiv ℝ f x (ee i k)+Complex.I*(AA B (x i) k:ℝ)*f x‖^2+η*(‖fderiv ℝ f x (ee i k)+Complex.I*(AA B (x i) k:ℝ)*f x‖^2-rd (f x) (fderiv ℝ f x (ee i k)))+l*m^2*‖f x‖^2) : E ≤ (∫ x, den B f x)+η*(∫ x, kin B f x-rad f x)+C := by
  obtain ⟨R,hR⟩ := c.isBounded.exists_norm_le
  --> R : ℝ;  hR : ∀ x ∈ tsupport f, ‖x‖ ≤ R
  obtain ⟨ι,u,G,g,ae⟩ := F R
  --> ι : Type;  u : Finset ι;  G : ι → X → ℂ;  g : ∀ (n : ι), Good (G n)
  --> ae : ∀ᵐ (x : X), ‖x‖ ≤ R → ∃ s m q, (∀ (j : Fin 10) (k : Fin 3), Mom u G x (ee (s j) k) ((AA B (x (s j))).ofLp k + m j k - (AA B' (x (s j))).ofLp k) (q j k)) ∧ ∑ j, ∑ k, (l * m j k ^ 2 + q j k) / 2 ≤ C
  let φ (n x) := G n x*f x
  have ll (n) : LL (φ n) := lmul (g n).1 (lsm (h.of_le (by simp)))
  have cs (n) : HasCompactSupport (φ n) := c.mul_left
  have lo (n) := lowlip L (ll n) (cs n) fun i j a b x => by simp [φ,(g n).2,an i j a b x]
  --> lo : ∀ (n : ι), Integrable (den B' (φ n)) volume ∧ E * ∫ (x : X), ‖φ n x‖ ^ 2 ≤ ∫ (x : X), den B' (φ n) x
  have df (n) : ∀ᵐ x, DifferentiableAt ℝ (φ n) x := by
    obtain ⟨R,-,hR⟩ := (cs n).exists_pos_le_norm
    --> hR✝ : ∀ x ∈ tsupport f, ‖x‖ ≤ R✝;  ae : ∀ᵐ (x : X), ‖x‖ ≤ R✝ → …;  hR : ∀ (x : X), R ≤ ‖x‖ → φ n x = 0
    obtain ⟨C,hC⟩ := (cs n).exists_bound_of_continuous (ll n).continuous
    --> F : Fam B B' l C✝;  ae : ∀ᵐ (x : X), ‖x‖ ≤ R✝ → ∃ s m q, … ∧ … ≤ C✝;  hC : ∀ (x : X), ‖φ n x‖ ≤ C
    obtain ⟨K,k⟩ := glip (ll n) hR hC
    --> K : NNReal;  k : LipschitzWith K (φ n)
    exact k.ae_differentiableAt
  have P : ∀ᵐ x, ∑ n ∈ u, ‖φ n x‖^2=‖f x‖^2 ∧ ∑ n ∈ u, den B' (φ n) x ≤ den B f x+η*(kin B f x-rad f x)+C*‖f x‖^2 := by
    filter_upwards [ae,(eventually_all_finset u).2 fun n _ => df n] with x a df
    --> x : X
    --> a : ‖x‖ ≤ R → ∃ s m q, (∀ (j : Fin 10) (k : Fin 3), Mom u G x (ee (s j) k) ((AA B (x (s j))).ofLp k + m j k - (AA B' (x (s j))).ofLp k) (q j k)) ∧ ∑ j, ∑ k, (l * m j k ^ 2 + q j k) / 2 ≤ C
    --> df : ∀ i ∈ u, DifferentiableAt ℝ (φ i) x
    by_cases hx : x ∈ tsupport f
    swap
    --> hx : x ∉ tsupport f
    · have z (n) : fderiv ℝ (φ n) x=0 := fderiv_of_notMem_tsupport ℝ fun q => hx (tsupport_mul_subset_right q)
      simp only [den,kin,z]
      simp [φ,rad,rd,image_eq_zero_of_notMem_tsupport hx,fderiv_of_notMem_tsupport ℝ hx]
    --> hx : x ∈ tsupport f
    obtain ⟨s,m,q,M,b⟩ := a (hR x hx)
    --> s : Pm;  m q : Fin 10 → Fin 3 → ℝ
    --> M : ∀ (j : Fin 10) (k : Fin 3), Mom u G x (ee (s j) k) ((AA B (x (s j))).ofLp k + m j k - (AA B' (x (s j))).ofLp k) (q j k)
    --> b : ∑ j, ∑ k, (l * m j k ^ 2 + q j k) / 2 ≤ C
    have o : ∑ n ∈ u, ‖φ n x‖^2=‖f x‖^2 := (M 0 0).one _
    refine ⟨o,?_⟩
    --> ⊢ ∑ n ∈ u, den B' (φ n) x ≤ den B f x + η * (kin B f x - rad f x) + C * ‖f x‖ ^ 2
    suffices ∑ n ∈ u, kin B' (φ n) x ≤ kin B f x+η*(kin B f x-rad f x)+C*‖f x‖^2 by
      --> this : ∑ n ∈ u, kin B' (φ n) x ≤ kin B f x + η * (kin B f x - rad f x) + C * ‖f x‖ ^ 2
      simp only [den,Finset.sum_add_distrib,← Finset.mul_sum,o]; /-> ⊢ ∑ x_1 ∈ u, kin B' (φ x_1) x + Mo.potential x * ‖f x‖ ^ 2 ≤ kin B f x + Mo.potential x * ‖f x‖ ^ 2 + η * (kin B f x - rad f x) + C * ‖f x‖ ^ 2 -/ linarith
    grw [← b]
    --> ⊢ ∑ n ∈ u, kin B' (φ n) x ≤ … + (∑ j, ∑ k, (l * m j k ^ 2 + q j k) / 2) * ‖f x‖ ^ 2
    have re (t : Fin 10 → ℝ) := (Equiv.sum_comp s t).symm
    --> re : ∀ (t : Fin 10 → ℝ), ∑ i, t i = ∑ i, t (s i)
    rw [show kin B f x=_ from re _,show rad f x=_ from re _]
    --> ⊢ ∑ n ∈ u, kin B' (φ n) x ≤ ∑ i, ∑ k, ‖(fderiv ℝ f x) (ee (s i) k) + Complex.I * ↑((AA B (x (s i))).ofLp k) * f x‖ ^ 2 / 2 + η * (∑ i, ∑ k, ‖(fderiv ℝ f x) (ee (s i) k) + Complex.I * ↑((AA B (x (s i))).ofLp k) * f x‖ ^ 2 / 2 - ∑ i, ∑ k, rd (f x) ((fderiv ℝ f x) (ee (s i) k)) / 2) + …
    unfold kin; rw [Finset.sum_comm]
    --> ⊢ ∑ y, ∑ x_1 ∈ u, ∑ k, ‖(fderiv ℝ (φ x_1) x) (ee y k) + Complex.I * ↑((AA B' (x y)).ofLp k) * φ x_1 x‖ ^ 2 / 2 ≤ …
    refine (re _).le.trans ?_
    --> ⊢ ∑ i, ∑ x_1 ∈ u, ∑ k, ‖(fderiv ℝ (φ x_1) x) (ee (s i) k) + Complex.I * ↑((AA B' (x (s i))).ofLp k) * φ x_1 x‖ ^ 2 / 2 ≤ …
    simp only [← Finset.sum_sub_distrib,Finset.mul_sum,Finset.sum_mul,← Finset.sum_add_distrib]
    refine Finset.sum_le_sum fun j _ => ?_
    --> j : Fin 10;  x✝ : j ∈ Finset.univ
    --> ⊢ ∑ x_1 ∈ u, ∑ x_2, ‖(fderiv ℝ (φ x_1) x) (ee (s j) x_2) + Complex.I * ↑((AA B' (x (s j))).ofLp x_2) * φ x_1 x‖ ^ 2 / 2 ≤ ∑ x_1, (‖(fderiv ℝ f x) (ee (s j) x_1) + Complex.I * ↑((AA B (x (s j))).ofLp x_1) * f x‖ ^ 2 / 2 + η * (‖(fderiv ℝ f x) (ee (s j) x_1) + Complex.I * ↑((AA B (x (s j))).ofLp x_1) * f x‖ ^ 2 / 2 - rd (f x) ((fderiv ℝ f x) (ee (s j) x_1)) / 2) + (l * m j x_1 ^ 2 + q j x_1) / 2 * ‖f x‖ ^ 2)
    rw [Finset.sum_comm]; refine Finset.sum_le_sum fun k _ => ?_
    --> k : Fin 3;  x✝ : k ∈ Finset.univ
    --> ⊢ ∑ x_1 ∈ u, ‖(fderiv ℝ (φ x_1) x) (ee (s j) k) + Complex.I * ↑((AA B' (x (s j))).ofLp k) * φ x_1 x‖ ^ 2 / 2 ≤ ‖(fderiv ℝ f x) (ee (s j) k) + Complex.I * ↑((AA B (x (s j))).ofLp k) * f x‖ ^ 2 / 2 + η * (‖(fderiv ℝ f x) (ee (s j) k) + Complex.I * ↑((AA B (x (s j))).ofLp k) * f x‖ ^ 2 / 2 - rd (f x) ((fderiv ℝ f x) (ee (s j) k)) / 2) + (l * m j k ^ 2 + q j k) / 2 * ‖f x‖ ^ 2
    obtain ⟨d,hd,e⟩ := M j k
    --> d : ι → ℂ;  hd : ∀ (n : ι), HasLineDerivAt ℝ (G n) (d n) x (ee (s j) k)
    --> e : ∀ (w z : ℂ), ∑ n ∈ u, ‖G n x * w + d n * z‖ ^ 2 = ‖w + Complex.I * ↑((AA B (x (s j))).ofLp k + m j k - (AA B' (x (s j))).ofLp k) * z‖ ^ 2 + q j k * ‖z‖ ^ 2
    have : ∑ n ∈ u, ‖fderiv ℝ (φ n) x (ee (s j) k)+Complex.I*(AA B' (x (s j)) k:ℝ)*φ n x‖^2=‖fderiv ℝ f x (ee (s j) k)+Complex.I*(AA B (x (s j)) k+m j k:ℝ)*f x‖^2+q j k*‖f x‖^2 := by
      refine Eq.trans (Finset.sum_congr rfl fun n hn => ?_) ((e (fderiv ℝ f x (ee (s j) k)+Complex.I*(AA B' (x (s j)) k:ℝ)*f x) (f x)).trans ?_)
      --> n : ι;  hn : n ∈ u
      --> ⊢ … = ‖G n x * ((fderiv ℝ f x) (ee (s j) k) + Complex.I * ↑((AA B' (x (s j))).ofLp k) * f x) + d n * f x‖ ^ 2
      · rw [HasDerivAt.unique ((df n hn).hasFDerivAt.hasLineDerivAt (ee (s j) k)) (HasDerivAt.mul (hd n) ((h.differentiable (by simp) x).hasFDerivAt.hasLineDerivAt (ee (s j) k)))]
        --> ⊢ ‖d n * f (x + 0 • ee (s j) k) + G n (x + 0 • ee (s j) k) * (fderiv ℝ f x) (ee (s j) k) + …‖ ^ 2 = …
        congr 2; simp [φ]; /-> ⊢ d n * f x + G n x * (fderiv ℝ f x) (ee (s j) k) + … * (G n x * f x) = … -/ ring
      --> ⊢ ‖(fderiv ℝ f x) (ee (s j) k) + … * f x + Complex.I * ↑((AA B (x (s j))).ofLp k + m j k - (AA B' (x (s j))).ofLp k) * f x‖ ^ 2 + q j k * ‖f x‖ ^ 2 = …
      · congr 3; push_cast; /-> ⊢ … + Complex.I * (↑((AA B (x (s j))).ofLp k) + ↑(m j k) - ↑((AA B' (x (s j))).ofLp k)) * f x = (fderiv ℝ f x) (ee (s j) k) + Complex.I * (↑((AA B (x (s j))).ofLp k) + ↑(m j k)) * f x -/ ring
    rw [← Finset.sum_div,this]; /-> ⊢ (‖(fderiv ℝ f x) (ee (s j) k) + Complex.I * ↑((AA B (x (s j))).ofLp k + m j k) * f x‖ ^ 2 + q j k * ‖f x‖ ^ 2) / 2 ≤ … -/ linarith [H x (s j) k (m j k)]
  have i := iden B h c
  --> i : Integrable (den B f) volume
  have j : Integrable fun x => η*(kin B f x-rad f x) := ((ikin B h c).sub (irad h c)).const_mul η
  have k := (isq h.continuous c).const_mul C
  --> k : Integrable (fun x => C * ‖f x‖ ^ 2) volume
  have a := Finset.sum_le_sum (s:=u) fun n _ => (lo n).2
  --> a : ∑ i ∈ u, E * ∫ (x : X), ‖φ i x‖ ^ 2 ≤ ∑ i ∈ u, ∫ (x : X), den B' (φ i) x
  rw [← Finset.mul_sum,← integral_finset_sum _ fun n _ => isq (ll n).continuous (cs n),← integral_finset_sum _ fun n _ => (lo n).1,integral_congr_ae (P.mono fun _ h => h.1),n,mul_one] at a
  --> a : E ≤ ∫ (a : X), ∑ i ∈ u, den B' (φ i) a
  have b := a.trans (integral_mono_ae (integrable_finset_sum _ fun n _ => (lo n).1) ((i.fun_add j).fun_add k) (P.mono fun _ h => h.2))
  --> b : E ≤ ∫ (x : X), den B f x + η * (kin B f x - rad f x) + C * ‖f x‖ ^ 2
  rwa [integral_add (i.fun_add j) k,integral_add i j,integral_const_mul,integral_const_mul,n,mul_one] at b
lemma bounds {C D} (cp : 0 ≤ C) (dp : 0 ≤ D) (U : Fam 0 0.017 1 C) (L : Fam 0.017 0 1901 D) : -(1900*D+320)/1901 ≤ quantity ∧ quantity ≤ C := by
  have up {E} (l : Low 0.017 E) : ∀ e ∈ GS, E-C ≤ e := by
    rintro _ ⟨f,h,rfl⟩
    --> f : (Fin 10 → Space) → ℝ;  h : f ∈ {f | Mo.IsState f}  ⊢ E - C ≤ Mo.energy f
    obtain ⟨a,b,c,d⟩ := cst h
    --> a : Sm fun x => ↑(f x);  b : HasCompactSupport fun x => ↑(f x);  c : Anti fun x => ↑(f x)
    --> d : ∫ (x : Fin 10 → Space), ‖↑(f x)‖ ^ 2 = 1
    have := transfer U l a b c d 0 (by intro x i k m; simp only [nsq,dre h.1]; /-> x : X;  i : Fin 10;  k : Fin 3;  m : ℝ  ⊢ (long) -/ simp [mul_pow])
    --> this : E ≤ ((∫ (x : X), den 0 (fun x => ↑(f x)) x) + 0 * ∫ (x : X), kin 0 (fun x => ↑(f x)) x - rad (fun x => ↑(f x)) x) + C
    rw [ere h.1]; /-> ⊢ E - C ≤ ∫ (x : X), den 0 (fun x => ↑(f x)) x -/ linarith
  have lo {E} (l : Low 0 E) : ∀ e ∈ ES 0.017, (1900*(E-D)+Vn-320)/1901 ≤ e := by
    rintro _ ⟨f,a,b,c,d,rfl⟩
    --> f : X → ℂ;  a : Sm f;  b : HasCompactSupport f;  c : Anti f;  d : ∫ (x : X), ‖f x‖ ^ 2 = 1
    --> ⊢ (1900 * (E - D) + Vn - 320) / 1901 ≤ ∫ (x : X), den 17e-3 f x
    have := transfer L l a b c d (1/1900) fun x i k m => (cur _ _ _ m (1/1900) (by norm_num)).trans (by norm_num)
    --> this : E ≤ ((∫ (x : X), den 17e-3 f x) + 1 / 1900 * ∫ (x : X), kin 17e-3 f x - rad f x) + D
    linarith [stab 0.017 a b d]
  rw [quant]
  --> ⊢ -(1900 * D + 320) / 1901 ≤ sInf (ES 17e-3) - sInf GS ∧ sInf (ES 17e-3) - sInf GS ≤ C
  rcases GS.eq_empty_or_nonempty with g|g <;> rcases (ES 0.017).eq_empty_or_nonempty with e|e
  --> g : GS = ∅;  e : ES 17e-3 = ∅
  · rw [g,e,sub_self]; /-> ⊢ -(1900 * D + 320) / 1901 ≤ 0 ∧ 0 ≤ C -/ constructor <;> linarith
  --> g : GS = ∅;  e : (ES 17e-3).Nonempty
  · obtain ⟨t,h⟩ := e
    --> t : ℝ;  h : t ∈ ES 17e-3
    linarith [lo (low0 (E:=D+(1901*t-Vn+321)/1900) (by simp [g])) t h]
  --> g : GS.Nonempty;  e : ES 17e-3 = ∅
  · obtain ⟨t,h⟩ := g
    --> t : ℝ;  h : t ∈ GS
    linarith [up (lowB (E:=t+C+1) _ (by simp [e])) t h]
  --> g : GS.Nonempty;  e : (ES 17e-3).Nonempty
  · have a := le_csInf g (up (lowB _ fun _ h => csInf_le (bES _) h))
    --> a : sInf (ES 17e-3) - C ≤ sInf GS
    have b := le_csInf e (lo (low0 fun _ h => csInf_le bGS h))
    --> b : (1900 * (sInf GS - D) + Vn - 320) / 1901 ≤ sInf (ES 17e-3)
    constructor <;> linarith [gle g]
def pu (a g b t : ℝ) := (t+a)*((1-t)^2+g*(1-t)+b)
def pv (a g b t : ℝ) := 2*pu a g b t+t*((1-t)^2+g*(1-t)+b-(t+a)*(2*(1-t)+g))
def pw (a g b t : ℝ) := t^2*pu a g b t+(1-t)^2*pu a g b (1-t)
def pn (a g b t : ℝ) := pv a g b t*(1-t)*pu a g b (1-t)+pv a g b (1-t)*t*pu a g b t
def pp (k l D C a g b t) := let u := pu a g b t; let v := pu a g b (1-t); let w := pw a g b t
  4*u*v*w^2*C-cost k l D (pn a g b t^2) 0 0-4*u*v*cost k l D 0 (t^2*u-t*w) (t^2*u*(1-t)^2*v)
lemma mkp (k l D C a g b) (ha : 0<a) (hg : 0<g) (hb : 0<b) (H : ∀ t, 0 ≤ t → 0 ≤ 1-t → 0 ≤ pp k l D C a g b t) : ∃ S, Prof (fun I b v => cost k l D I b v ≤ C) S := by
  let u := pu a g b; let w := pw a g b
  have up (t) (p : 0 ≤ t) (q : t ≤ 1) : 0<u t := by have := sub_nonneg.2 q; dsimp [u,pu]; /-> this : 0 ≤ 1 - t  ⊢ 0 < (t + a) * ((1 - t) ^ 2 + g * (1 - t) + b) -/ positivity
  have we (t) : w t=t^2*u t+(1-t)^2*u (1-t) := rfl
  have wp (t) (p : 0 ≤ t) (q : t ≤ 1) : 0<w t := by
    have := up t p q; have := up (1-t) (by linarith) (by linarith)
    --> this✝ : 0 < u t;  this : 0 < u (1 - t)
    rw [we]; /-> ⊢ 0 < t ^ 2 * u t + (1 - t) ^ 2 * u (1 - t) -/ rcases p.eq_or_lt with rfl|p <;> positivity
  let S (t) := t*√(u t/w t)
  have sm (t) (p : 0 ≤ t) (q : t ≤ 1) : ContDiffAt ℝ 1 S t := contDiffAt_id.mul ((ContDiffAt.div (f:=u) (g:=w) (by unfold u pu; fun_prop) (by unfold w pw pu; fun_prop) (wp t p q).ne').sqrt (div_pos (up t p q) (wp t p q)).ne')
  have s2 (t) (p : 0 ≤ t) (q : t ≤ 1) : S t^2=t^2*u t/w t := by
    simp only [S,mul_pow,Real.sq_sqrt (div_pos (up t p q) (wp t p q)).le,mul_div_assoc]
  have dq (t) : HasDerivAt (fun t => t^2*u t) (t*pv a g b t) t := by
    have i := hasDerivAt_id' t; have j := i.const_sub 1
    --> i : HasDerivAt (fun x => x) 1 t;  j : HasDerivAt (fun x => 1 - x) (-1) t
    exact ((i.fun_pow 2).fun_mul ((i.add_const a).fun_mul (((j.fun_pow 2).fun_add (j.const_mul g)).add_const b))).congr_deriv (by simp [pv,pu]; /-> ⊢ 2 * t * ((t + a) * ((1 - t) ^ 2 + g * (1 - t) + b)) + t ^ 2 * ((1 - t) ^ 2 + g * (1 - t) + b + (t + a) * (-(2 * (1 - t)) + -g)) = t * (2 * ((t + a) * ((1 - t) ^ 2 + g * (1 - t) + b)) + t * ((1 - t) ^ 2 + g * (1 - t) + b - (t + a) * (2 * (1 - t) + g))) -/ ring)
  have ds (t) (p : 0<t) (q : t<1) : ∃ d, HasDerivAt S d t ∧ d^2=(1-t)^2*pn a g b t^2/(4*u t*w t^3) := by
    have d := ((sm t p.le q.le).differentiableAt (by simp)).hasDerivAt
    --> d : HasDerivAt S (deriv S t) t
    have W := wp t p.le q.le; have U := up t p.le q.le
    --> W : 0 < w t;  U : 0 < u t
    have dw : HasDerivAt w _ t := (dq t).add ((dq (1-t)).comp t ((hasDerivAt_id' t).const_sub 1))
    --> dw : HasDerivAt w (t * pv a g b t + (1 - t) * pv a g b (1 - t) * -1) t
    have e := (d.fun_pow 2).unique (((dq t).div dw W.ne').congr_of_eventuallyEq (by filter_upwards [Ioo_mem_nhds p q] with r h using s2 r h.1.le h.2.le))
    --> e : ↑2 * S t ^ (2 - 1) * deriv S t = (t * pv a g b t * w t - t ^ 2 * u t * (t * pv a g b t + (1 - t) * pv a g b (1 - t) * -1)) / w t ^ 2
    have e : 2*S t*deriv S t=t*(1-t)*pn a g b t/w t^2 := by
      refine Eq.trans (by simp) (e.trans ?_); congr 1; simp only [we,pn,u]; /-> ⊢ t * pv a g b t * (t ^ 2 * pu a g b t + (1 - t) ^ 2 * pu a g b (1 - t)) - t ^ 2 * pu a g b t * (t * pv a g b t + (1 - t) * pv a g b (1 - t) * -1) = t * (1 - t) * (pv a g b t * (1 - t) * pu a g b (1 - t) + pv a g b (1 - t) * t * pu a g b t) -/ ring
    have e := congrArg (·^2) e
    --> e : (2 * S t * deriv S t) ^ 2 = (t * (1 - t) * pn a g b t / w t ^ 2) ^ 2
    simp only [mul_pow,s2 t p.le q.le] at e
    --> e : 2 ^ 2 * (t ^ 2 * u t / w t) * deriv S t ^ 2 = (t * (1 - t) * pn a g b t / w t ^ 2) ^ 2
    refine ⟨_,d,?_⟩; field_simp at e ⊢; /-> e : 2 ^ 2 * u t * w t ^ 3 * deriv S t ^ 2 = (1 - t) ^ 2 * pn a g b t ^ 2  ⊢ u t * w t ^ 3 * deriv S t ^ 2 * 4 = (1 - t) ^ 2 * pn a g b t ^ 2 -/ linarith
  refine ⟨S,ContDiffOn.exists_lipschitzOnWith (n:=1) (fun t h => (sm t h.1 h.2).contDiffWithinAt) (by simp) (convex_Icc _ _) isCompact_Icc,by simp [S],fun t p q => ?_⟩
  --> t : ℝ;  p : 0 < t;  q : t < 1
  --> ⊢ S (1 - t) ^ 2 = 1 - S t ^ 2 ∧ ∃ a b, HasDerivAt S a t ∧ HasDerivAt S b (1 - t) ∧ cost k l D (a ^ 2 + b ^ 2) (S t ^ 2 - t) (S t ^ 2 * (1 - S t ^ 2)) ≤ C
  have p' : 0<1-t := by linarith
  have q' : 1-t<1 := by linarith
  have W := wp t p.le q.le; have U := up t p.le q.le; have V := up _ p'.le q'.le
  --> W : 0 < w t;  U : 0 < u t;  V : 0 < u (1 - t)
  have ws : w (1-t)=w t := by simp [we,add_comm]
  have ns : pn a g b (1-t)=pn a g b t := by simp [pn,add_comm]
  have o : 1-S t^2=(1-t)^2*u (1-t)/w t := by rw [s2 t p.le q.le]; field_simp; rw [we]; /-> ⊢ t ^ 2 * u t + (1 - t) ^ 2 * u (1 - t) - t ^ 2 * u t = (1 - t) ^ 2 * u (1 - t) -/ ring
  obtain ⟨d,d1,d2⟩ := ds t p q; obtain ⟨e,e1,e2⟩ := ds _ p' q'
  --> d : ℝ;  d1 : HasDerivAt S d t;  d2 : d ^ 2 = (1 - t) ^ 2 * pn a g b t ^ 2 / (4 * u t * w t ^ 3)
  --> e : ℝ;  e1 : HasDerivAt S e (1 - t)
  --> e2 : e ^ 2 = (1 - (1 - t)) ^ 2 * pn a g b (1 - t) ^ 2 / (4 * u (1 - t) * w (1 - t) ^ 3)
  refine ⟨by rw [o,s2 _ p'.le q'.le,ws],d,e,d1,e1,?_⟩
  --> ⊢ cost k l D (d ^ 2 + e ^ 2) (S t ^ 2 - t) (S t ^ 2 * (1 - S t ^ 2)) ≤ C
  have : d^2+e^2=pn a g b t^2/(4*u t*u (1-t)*w t^2) := by rw [d2,e2,ws,ns]; field_simp; rw [we]; /-> ⊢ pn a g b t ^ 2 * ((1 - t) ^ 2 * u (1 - t) + u t * (1 - (1 - t)) ^ 2) = pn a g b t ^ 2 * (t ^ 2 * u t + (1 - t) ^ 2 * u (1 - t)) -/ ring
  rw [this,o,s2 t p.le q.le,← sub_nonneg]
  --> ⊢ 0 ≤ C - cost k l D (pn a g b t ^ 2 / (4 * u t * u (1 - t) * w t ^ 2)) (t ^ 2 * u t / w t - t) (t ^ 2 * u t / w t * ((1 - t) ^ 2 * u (1 - t) / w t))
  refine (div_nonneg (H t p.le p'.le) (show 0 ≤ 4*u t*u (1-t)*w t^2 by positivity)).trans_eq ?_
  --> ⊢ pp k l D C a g b t / (4 * u t * u (1 - t) * w t ^ 2) = …
  simp only [pp,cost,u,w] at U V W ⊢
  --> W : 0 < pw a g b t;  U : 0 < pu a g b t;  V : 0 < pu a g b (1 - t)  ⊢ (long)
  generalize D⁻¹=z
  --> z : ℝ  ⊢ (long)
  field_simp; ring
def hp : List ℕ → ℝ → ℝ → ℝ
 | [],_,_ => 0
 | c::l,x,y => c*y^l.length+x*hp l x y
lemma hpp (l) {x y} (a : 0 ≤ x) (b : 0 ≤ y) : 0 ≤ hp l x y := by
  induction l <;> simp only [hp] <;> positivity
set_option maxHeartbeats 4000000 in
lemma po1_0 (t : ℝ) (p : 0 ≤ t) (q : t ≤ 1/2) : (0:ℝ) ≤ … (the rest is mostly numbers)
set_option maxHeartbeats 4000000 in
lemma pr1_0 : ∃ D>0, ∃ S, Prof (fun I b v => cost 0 1 D I b v ≤ 2657/250000) S := by
  refine ⟨453/100,by norm_num,mkp 0 1 (453/100) (2657/250000) (403) (59/500) (69/200) (by norm_num) (by norm_num) (by norm_num) fun t p q => ?_⟩
  --> t : ℝ;  p : 0 ≤ t;  q : 0 ≤ 1 - t
  --> ⊢ 0 ≤ pp 0 1 (453 / 100) (2657 / 250000) 403 (59 / 500) (69 / 200) t
  refine (le_total t (1/2)).elim (fun h => (po1_0 t p h).trans_eq ?_) (fun h => (po1_0 _ q (by linarith)).trans_eq ?_)
  --> h : t ≤ 1 / 2  ⊢ (long)
  all_goals (simp +decide only [pp,cost,pn,pw,pv,pu,if_true,if_false,show (0:Fin 10).val=0 from rfl]; push_cast; ring)

-- Left out here: 14 repetitive declarations (po1_1, pr1_1, po1_2, …, pr1_9).
lemma fam1 : Fam 0 0.017 1 (∑ k, (![2657/250000, 7261/500000, 387/20000, 11093/500000, 4737/200000, 12091/500000, 4737/200000, 11093/500000, 387/20000, 7261/500000] : Fin 10 → ℝ) k) := by
  refine family _ _ _ (by norm_num) (by norm_num) _ fun k => ?_
  --> k : Fin 10  ⊢ ∃ D > 0, ∃ S, Prof (fun I b v => cost k 1 D I b v ≤ …) S
  fin_cases k
  --> ⊢ ∃ D > 0, ∃ S, Prof (fun I b v => cost ((fun i => i) ⟨0, ⋯⟩) 1 D I b v ≤ … ((fun i => i) ⟨0, ⋯⟩)) S
  exacts [pr1_0,pr1_1,pr1_2,pr1_3,pr1_4,pr1_5,pr1_6,pr1_7,pr1_8,pr1_9]

-- Left out here: 17 repetitive declarations (po1901_0, pr1901_0, po1901_1, …, fam1901).
theorem main : Facts → Claim (-0.894641) ∧ ¬Claim (0.194297) := by
  intro _
  --> a✝ : Facts
  have h := bounds (by norm_num [Fin.sum_univ_succ]) (by norm_num [Fin.sum_univ_succ]) fam1 fam1901
  --> h : -(1900 * ∑ k, ![2787 / 100000, 2209 / 40000, 921 / 12500, 42161 / 500000, 22553 / 250000, 45971 / 500000, 22553 / 250000, 42161 / 500000, 921 / 12500, 2209 / 40000] k + 320) / 1901 ≤ quantity ∧ quantity ≤ ∑ k, ![2657 / 250000, 7261 / 500000, 387 / 20000, 11093 / 500000, 4737 / 200000, 12091 / 500000, 4737 / 200000, 11093 / 500000, 387 / 20000, 7261 / 500000] k
  norm_num [Fin.sum_univ_succ] at h
  --> h : -(1700711 / 1901000) ≤ quantity ∧ quantity ≤ 24287 / 125000
  unfold Claim; /-> ⊢ -0.894641 ≤ quantity ∧ ¬0.194297 ≤ quantity -/ constructor <;> linarith [h.1,h.2]
```
